# BeLiH₃⁺: spin gap: bounds proved in Lean

## Problem

I want rigorous lower and upper bounds on a spin gap, in hartree, of the cluster BeLiH₃⁺ in a distorted geometry. It is the lowest energy among states with total spin 3/2, minus the lowest among states with total spin 1/2. The Hamiltonian is the nonrelativistic Coulomb one, with fixed point nuclei, and the energy includes their repulsion. The Lean file below gives their positions in bohr.

## Result

The exact value is between -4.1720 and 4.7240.

## The claim in Lean 4

```lean
import Mathlib

open MeasureTheory

abbrev Space := EuclideanSpace ℝ (Fin 3)

/-- `N` quantum particles: their masses, their potential energy, and a condition on their wave function. -/
structure Particles (N : ℕ) where
  mass : Fin N → ℝ
  potential : (Fin N → Space) → ℝ
  Allowed : ((Fin N → Space) → ℝ) → Prop

def Particles.IsState {N : ℕ} (S : Particles N) (ψ : (Fin N → Space) → ℝ) : Prop :=
  ContDiff ℝ (⊤ : ℕ∞) ψ ∧ HasCompactSupport ψ ∧ S.Allowed ψ ∧ ∫ x, ψ x ^ 2 = 1

noncomputable def kinetic {N : ℕ} (mass : Fin N → ℝ) (ψ : (Fin N → Space) → ℝ)
    (x : Fin N → Space) : ℝ :=
  ∑ i, ∑ k, fderiv ℝ ψ x (Pi.single i (EuclideanSpace.single k 1)) ^ 2 / (2 * mass i)

noncomputable def Particles.energy {N : ℕ} (S : Particles N) (ψ : (Fin N → Space) → ℝ) : ℝ :=
  ∫ x, (kinetic S.mass ψ x + S.potential x * ψ x ^ 2)

noncomputable def Particles.groundEnergy {N : ℕ} (S : Particles N) : ℝ :=
  sInf (S.energy '' {ψ | S.IsState ψ})

/-- The Pauli principle for electrons, of which the first `up` have spin up and the rest spin down. -/
def Pauli {N : ℕ} (up : ℕ) (ψ : (Fin N → Space) → ℝ) : Prop :=
  ∀ i j : Fin N, i ≠ j → (i.val < up ↔ j.val < up) → ∀ x, ψ (x ∘ Equiv.swap i j) = -ψ x

/-- The Coulomb energy of electrons at `x`, among nuclei given as (charge, position). -/
noncomputable def coulomb {N : ℕ} (nuclei : List (ℝ × Space)) (x : Fin N → Space) : ℝ :=
  ∑ i, ((∑ j ∈ Finset.Iio i, 1 / ‖x i - x j‖) - (nuclei.map fun n => n.1 / ‖x i - n.2‖).sum)

/-- The Coulomb repulsion of the nuclei, with each pair counted once. -/
noncomputable def nuclearRepulsion : List (ℝ × Space) → ℝ
  | [] => 0
  | n :: rest => (rest.map fun m => n.1 * m.1 / ‖n.2 - m.2‖).sum + nuclearRepulsion rest

/-- `N` electrons, `up` of them with spin up, among fixed nuclei. -/
noncomputable def molecule (N up : ℕ) (nuclei : List (ℝ × Space)) : Particles N where
  mass _ := 1
  potential x := coulomb nuclei x + nuclearRepulsion nuclei
  Allowed := Pauli up

/-- The same particles, with a further condition on their wave function. -/
def Particles.restrict {N : ℕ} (S : Particles N) (P : ((Fin N → Space) → ℝ) → Prop) : Particles N :=
  { S with Allowed := fun ψ => S.Allowed ψ ∧ P ψ }

/-- The same particles, with `V` added to their potential energy. -/
def Particles.perturb {N : ℕ} (S : Particles N) (V : (Fin N → Space) → ℝ) : Particles N :=
  { S with potential := fun x => S.potential x + V x }

/-- The energy levels, by the min-max principle. They are counted from 0, with multiplicity. -/
noncomputable def Particles.level {N : ℕ} (S : Particles N) (k : ℕ) : ℝ :=
  sInf {E | ∃ ψ : Fin (k + 1) → (Fin N → Space) → ℝ, ∀ c : Fin (k + 1) → ℝ, ∑ a, c a ^ 2 = 1 →
    S.IsState (∑ a, c a • ψ a) ∧ S.energy (∑ a, c a • ψ a) ≤ E}

noncomputable def mean {N : ℕ} (f ψ : (Fin N → Space) → ℝ) : ℝ :=
  ∫ x, f x * ψ x ^ 2

/-- The value of `A` in the ground state, or its least value if there are several: the lower limit of
`A ψ` as the energy of `ψ` tends to the lowest. -/
noncomputable def Particles.groundValue {N : ℕ} (S : Particles N) (A : ((Fin N → Space) → ℝ) → ℝ) : ℝ :=
  sSup {a | ∃ ε > 0, ∀ ψ, S.IsState ψ → S.energy ψ ≤ S.groundEnergy + ε → a ≤ A ψ}

/-- Fock's condition that the spin can't be raised. With `Pauli up`, it makes the total spin exactly `up - N / 2`. -/
def PureSpin {N : ℕ} (up : ℕ) (ψ : (Fin N → Space) → ℝ) : Prop :=
  ∀ j : Fin N, up ≤ j.val → ∀ x, ψ x = ∑ i : Fin N with i.val < up, ψ (x ∘ Equiv.swap i j)

noncomputable def nuclei : List (ℝ × Space) :=
  [(4, !₂[-0.036, -0.515, 1.228]), (3, !₂[0.053, -0.007, -3.835]), (1, !₂[0.006, -0.064, 3.542]),
   (1, !₂[-0.189, 1.205, -0.72]), (1, !₂[0.166, 0.939, 3.773])]

noncomputable def reference : Particles 9 :=
  (molecule 9 5 nuclei).restrict fun ψ =>
    PureSpin 5 ψ

noncomputable def states : Particles 9 :=
  (molecule 9 6 nuclei).restrict fun ψ =>
    PureSpin 6 ψ

noncomputable def quantity : ℝ :=
  states.groundEnergy - reference.groundEnergy

def Claim (bound : ℝ) : Prop :=
  bound ≤ quantity
```

## Numerical facts

These assertions were checked in ball arithmetic. The proof assumes them, as the proposition `Facts` about exact real numbers, with their definitions in the namespace `Numerics`. A body of `...` stands for an array in the certificate.

```python
def eta() -> Real: ...
def mu() -> Real: ...
def A(i: Nat) -> Real: ...
def v(i: Nat) -> Real: ...
def R(i: Nat, k: Nat) -> Real: ...
def q(i: Nat) -> Real: ...
def bv(i: Nat) -> Real: ...
def bR(i: Nat, k: Nat) -> Real: ...
def F(i: Nat, k: Nat) -> Real: ...
def B(k: Nat, i: Nat) -> Real: ...
def dd(n: Nat, k: Nat) -> Real: ...
def de(n: Nat) -> Real: ...
def lo(i: Nat, k: Nat) -> Real: ...
def sz(i: Nat) -> Real: ...
def sm(i: Nat) -> Real: ...
def ov(u: Nat, p: Nat) -> Real: ...
def oR(u: Nat, p: Nat, k: Nat) -> Real: ...
def oc(u: Nat, a: Nat, p: Nat) -> Real: ...
def N() -> Nat: ...
def Q() -> Nat: ...
def NF() -> Nat: ...
def NT() -> Nat: ...
def NO() -> Nat: ...
def kid(i: Nat) -> Nat: ...
def sub(i: Nat) -> Nat: ...
def off(i: Nat) -> Nat: ...
def cnt(i: Nat) -> Nat: ...
def li(i: Nat) -> Nat: ...

def Z(a: Nat) -> Real:
    return 4 if a==0 else 3 if a==1 else 1
def pick(k: Nat, x: Real, y: Real, z: Real) -> Real:
    return x if k==0 else y if k==1 else z
@table(5,3)
def RN(a: Nat, k: Nat) -> Real:
    return pick(k,-0.036,-0.515,1.228) if a==0 else pick(k,0.053,-0.007,-3.835) if a==1 else pick(k,0.006,-0.064,3.542) if a==2 else pick(k,-0.189,1.205,-0.72) if a==3 else pick(k,0.166,0.939,3.773)
def G(u: Real, t: Real) -> Real:
    return exp(-t/u)/sqrt(pi*u)**3
def K(u: Real, t: Real) -> Real:
    return 2/sqrt(pi*u)*boys(0,t/u)
def Lap(u: Real, t: Real) -> Real:
    return G(u,t)*(6/u-4*t/u**2)
r0 = 0.000004
th = (1-eta())/2-10*r0
def w(i: Nat) -> Real:
    return A(i)*sqrt(pi*v(i))**3
def cap(z: Real) -> Real:
    m = sqrt(max(z,r0**2))
    return (3*m**2-z)/(2*m**3)
def gl(u: Real, h: Real, y: Real) -> Real:
    return exp(-y**2/u-(h*(2*abs(y)+h)/u)**2/8)
def gu(u: Real, h: Real, y: Real) -> Real:
    return exp((h**2/4-y**2)/u)
def tail(i: Nat, j: Nat) -> Real:
    return exp(-sum(max(0,abs(lo(i,k)+sz(i)/2-R(j,k))-sz(i)/2)**2 for k in range(3))/v(j))
def step(i: Nat) -> Real:
    return sz(i)/sub(i)
def node(i: Nat, k: Nat, a: Nat) -> Real:
    return lo(i,k)+a*step(i)
def tc(i: Nat, j: Nat) -> Real:
    return sum((lo(i,k)+sz(i)/2-bR(j,k))**2 for k in range(3))+sz(i)**2/2
def leaf(i: Nat) -> Nat:
    @table(cnt(i))
    def J(j: Nat) -> Nat:
        return li(off(i)+j)
    @table(3,sub(i)+1,cnt(i))
    def el(k: Nat, a: Nat, j: Nat) -> Real:
        return gl(v(J(j)),step(i),node(i,k,a)-R(J(j),k))
    @table(3,sub(i)+1,cnt(i))
    def eu(k: Nat, a: Nat, j: Nat) -> Real:
        return gu(v(J(j)),step(i),node(i,k,a)-R(J(j),k))
    @table(sub(i)+1,sub(i)+1,cnt(i))
    def pl(a: Nat, b: Nat, j: Nat) -> Real:
        return A(J(j))*el(0,a,j)*el(1,b,j)
    @table(sub(i)+1,sub(i)+1,cnt(i))
    def pu(a: Nat, b: Nat, j: Nat) -> Real:
        return A(J(j))*v(J(j))*eu(0,a,j)*eu(1,b,j)
    @table(Q())
    def sl(j: Nat) -> Real:
        return 2/sqrt(pi*(sm(i)+bv(j)))*boys(1,tc(i,j)/(sm(i)+bv(j)))/(sm(i)+bv(j))
    @table(3,sub(i)+1)
    def tg(k: Nat, a: Nat) -> Real:
        return sum(q(j)*sl(j)*(node(i,k,a)-bR(j,k))**2 for j in range(Q()))
    @table(3,sub(i)+1,5)
    def nd(k: Nat, a: Nat, j: Nat) -> Real:
        return (node(i,k,a)-RN(j,k))**2-step(i)**2/4
    ru = sum(q(j)*(K(sm(i)+bv(j),tc(i,j))+sl(j)*tc(i,j)) for j in range(Q()))-K(sm(i)+sm(i),0)/2-mu()
    rh = eta()-sum(A(j)*v(j)*tail(i,j) for j in range(N()))+sum(A(J(j))*v(J(j))*tail(i,J(j)) for j in range(cnt(i)))
    return 1 if all(sum(Z(j)*cap(nd(0,a,j)+nd(1,b,j)+nd(2,c,j)) for j in range(5))+(tg(0,a)+tg(1,b)+tg(2,c))-sum(pl(a,b,j)*el(2,c,j) for j in range(cnt(i)))<=ru and sum(pu(a,b,j)*eu(2,c,j) for j in range(cnt(i)))<=rh for a in range(sub(i)+1) for b in range(sub(i)+1) for c in range(sub(i)+1)) else 0
def tt(i: Nat, j: Nat) -> Real:
    return sum((R(i,k)-R(j,k))**2 for k in range(3))
@table(N(),N())
def D(i: Nat, j: Nat) -> Real:
    return K(v(i)+v(j),tt(i,j))/(4*pi*th)
@table(N(),NF())
def DF(i: Nat, k: Nat) -> Real:
    return sum(D(i,j)*F(j,k) for j in range(N()))
@table(N(),N())
def DC(i: Nat, j: Nat) -> Real:
    return D(i,j)-sum(DF(i,k)*B(k,j) for k in range(NF()))
@table(N(),NF())
def FD(j: Nat, k: Nat) -> Real:
    return sum(DC(i,j)*F(i,k) for i in range(N()))
@table(N(),N())
def SS(i: Nat, j: Nat) -> Real:
    return G(v(i)+v(j),tt(i,j))
@table(N(),NF())
def SF(i: Nat, k: Nat) -> Real:
    return sum(F(j,k)*SS(i,j) for j in range(N()))
@table(NF(),NF())
def FF(k: Nat, l: Nat) -> Real:
    return sum(F(i,k)*SF(i,l) for i in range(N()))
EB = sum(q(i)*q(j)*K(bv(i)+bv(j),sum((bR(i,k)-bR(j,k))**2 for k in range(3))) for i in range(Q()) for j in range(Q()))/2
def LS(n: Nat) -> Real:
    return n*(mu()-de(n))-sum((1-dd(n,k))*FF(k,k) for k in range(NF()))
def ot(u: Nat, p: Nat, r: Nat) -> Real:
    return sum((oR(u,p,k)-oR(u,r,k))**2 for k in range(3))
@table(2,NO(),NO())
def OS(u: Nat, p: Nat, r: Nat) -> Real:
    return G(ov(u,p)+ov(u,r),ot(u,p,r))
@table(2,6,NO())
def W(u: Nat, a: Nat, p: Nat) -> Real:
    return oc(u,a,p)-sum(sum(oc(u,a,r)*W(u,b,s)*OS(u,r,s) for r in range(NO()) for s in range(NO()))/sum(W(u,b,r)*W(u,b,s)*OS(u,r,s) for r in range(NO()) for s in range(NO()))*W(u,b,p) for b in range(a))
@table(2,6)
def WN(u: Nat, a: Nat) -> Real:
    return sum(W(u,a,r)*W(u,a,s)*OS(u,r,s) for r in range(NO()) for s in range(NO()))
def oi(n: Nat, a: Nat) -> Nat:
    return a if a<n else a-n
@table(2,6,NO())
def OC(u: Nat, a: Nat, p: Nat) -> Real:
    return W(u,a,p)/sqrt(WN(u,a))
@table(2,NO(),NO())
def pv(u: Nat, p: Nat, r: Nat) -> Real:
    return ov(u,p)*ov(u,r)/(ov(u,p)+ov(u,r))
@table(2,NO(),NO(),3)
def pR(u: Nat, p: Nat, r: Nat, k: Nat) -> Real:
    return (ov(u,r)*oR(u,p,k)+ov(u,p)*oR(u,r,k))/(ov(u,p)+ov(u,r))
@table(2,6,6,NO(),NO())
def PP(u: Nat, a: Nat, b: Nat, p: Nat, r: Nat) -> Real:
    return OC(u,a,p)*OC(u,b,r)*OS(u,p,r)
@table(2*NO(),NO(),NO(),NO())
def KK(z: Nat, r: Nat, s: Nat, t: Nat) -> Real:
    return K(pv(z%2,z//2,r)+pv(z%2,s,t),sum((pR(z%2,z//2,r,k)-pR(z%2,s,t,k))**2 for k in range(3)))
def ER(u: Nat, a: Nat, b: Nat, c: Nat, d: Nat) -> Real:
    return sum(PP(u,a,b,p,r)*sum(PP(u,c,d,s,t)*KK(2*p+u,r,s,t) for s in range(NO()) for t in range(NO())) for p in range(NO()) for r in range(NO()))
def OT(u: Nat, a: Nat, b: Nat) -> Real:
    return sum(OC(u,a,p)*OC(u,b,r)*Lap(ov(u,p)+ov(u,r),ot(u,p,r)) for p in range(NO()) for r in range(NO()))
def OV(u: Nat, a: Nat, b: Nat) -> Real:
    return sum(Z(j)*sum(PP(u,a,b,p,r)*K(pv(u,p,r),sum((pR(u,p,r,k)-RN(j,k))**2 for k in range(3))) for p in range(NO()) for r in range(NO())) for j in range(5))
def E2(u: Nat, n: Nat, a: Nat, b: Nat) -> Real:
    return ER(u,oi(n,a),oi(n,a),oi(n,b),oi(n,b))-(ER(u,oi(n,a),oi(n,b),oi(n,b),oi(n,a)) if (a<n and b<n) or (n<=a and n<=b) else 0)
def UP(u: Nat, n: Nat) -> Real:
    return sum(OT(u,oi(n,a),oi(n,a))/2-OV(u,oi(n,a),oi(n,a))+sum(0 if a==b else E2(u,n,a,b) for b in range(9))/2 for a in range(9))
assert all(0<v(j) and 0<A(j) and all(abs(R(j,k))<=24 for k in range(3)) for j in range(N()))
assert all(0<bv(j) and 0<=q(j) for j in range(Q()))
assert 0<th and 0.25+mu()+K(200,0)/2<=0 and sum(A(j)*v(j)*exp(-1600/v(j)) for j in range(N()))<=eta()
assert 0<NT() and sz(0)==128 and all(lo(0,k)==-64 for k in range(3))
assert all(all(0<ov(u,p) for p in range(NO())) and all(0<WN(u,a) for a in range(6)) for u in range(2))
assert all(0<de(n) and all(dd(n,k)<=1 for k in range(NF())) and psd(NF(),lambda k,l: (de(n)*dd(n,k) if k==l else 0)-dd(n,k)*dd(n,l)*FF(k,l)) for n in range(7))
assert -4.1720<=show(LS(6)+LS(3)-EB-show(UP(0,5))) and show(show(UP(1,6))-(LS(5)+LS(4)-EB))<4.7240
assert psd(N(),lambda i,j: (1/w(i) if i==j else 0)-(DC(i,j)-sum(FD(j,k)*B(k,i) for k in range(NF())))-sum(B(k,i)*B(k,j) for k in range(NF())))
assert all((kid(i)==0 and 0<sz(i) and 0<sub(i) and 0<sm(i) and all(li(off(i)+j)<N() for j in range(cnt(i))) and all(li(off(i)+j)<li(off(i)+(j+1)) for j in range(cnt(i)-1)) and leaf(i)==1) or (i<kid(i) and all(kid(i)+c<NT() and sz(kid(i)+c)==sz(i)/2 and all(lo(kid(i)+c,k)==lo(i,k)+(0 if c//2**k%2==0 else sz(i)/2) for k in range(3)) for c in range(8))) for i in range(NT()))
```

The certificate's arrays, by value or by size: eta = 0.088145; mu = -0.48511409388382487; A: 5805; v: 5805; R: 5805 × 3; q: 25; bv: 25; bR: 25 × 3; F: 5805 × 12; B: 12 × 5805; dd: 7 × 12; de: 7; lo: 44425 × 3; sz: 44425; sm: 44425; kid: 44425; sub: 44425; off: 44425; cnt: 44425; li: 4440094; N = 5805; Q = 25; NF = 12; NT = 44425; NO = 45; ov: 2 × 45; oR: 2 × 45 × 3; oc: 2 × 6 × 45.

The calls to `show` printed:

```text
[-33.53819544884082714894276 +/- 4.36e-24]
[-4.171771901261863922458657 +/- 3.16e-25]
[-33.31839844907278146798118 +/- 2.16e-16]
[4.723755388368553423671890 +/- 2.16e-16]
```

## Proof

Comments that start with `-->` or `/->` are Lean's own output: what is new in the first goal and its hypotheses before the next tactic, apart from very long entries. In them, … is a subterm that hasn't changed since that goal or hypothesis was last shown.

```lean
noncomputable section
open MeasureTheory Real Finset Filter Topology
open Numerics (G K Lap boys)
set_option maxHeartbeats 1000000
--B
section
variable {α : Type*} [MeasurableSpace α] {μ : Measure α} {f g : α → ℝ} {a b : ℝ}
structure HM (μ : Measure α) (f : α → ℝ) (a : ℝ) : Prop where
  i : Integrable f μ
  e : ∫ x, f x ∂μ = a
lemma hm (h : Integrable f μ) : HM μ f (∫ x, f x ∂μ) := ⟨h,rfl⟩
lemma HM.add (h : HM μ f a) (k : HM μ g b) : HM μ (fun x => f x+g x) (a+b) := ⟨h.i.add k.i, by rw [integral_add h.i k.i,h.e,k.e]⟩
lemma HM.sub (h : HM μ f a) (k : HM μ g b) : HM μ (fun x => f x-g x) (a-b) := ⟨h.i.sub k.i, by rw [integral_sub h.i k.i,h.e,k.e]⟩
lemma HM.mul (h : HM μ f a) (c : ℝ) : HM μ (fun x => c*f x) (c*a) := ⟨h.i.const_mul c, by rw [integral_const_mul,h.e]⟩
lemma HM.div (h : HM μ f a) (c : ℝ) : HM μ (fun x => f x/c) (a/c) := ⟨h.i.div_const c, by rw [integral_div,h.e]⟩
lemma HM.sum {ι} (s : Finset ι) {f : ι → α → ℝ} {a : ι → ℝ} (h : ∀ i ∈ s, HM μ (f i) (a i)) : HM μ (fun x => ∑ i ∈ s, f i x) (∑ i ∈ s, a i) := …  -- left out, as it's much like another proof
lemma HM.all {ι} [Fintype ι] {f : ι → α → ℝ} {a : ι → ℝ} (h : ∀ i, HM μ (f i) (a i)) : HM μ (fun x => ∑ i, f i x) (∑ i, a i) := HM.sum _ fun i _ => h i
lemma HM.c (h : HM μ f a) (k : ∀ x, f x=g x) (e : a=b) : HM μ g b := by rwa [← funext k,← e]
lemma HM.le (h : HM μ f a) (k : HM μ g b) (e : ∀ x, f x ≤ g x) : a ≤ b := by rw [← h.e,← k.e]; exact integral_mono h.i k.i e
lemma HM.nn (h : HM μ f a) (e : ∀ x, 0 ≤ f x) : 0 ≤ a := h.e ▸ integral_nonneg e
lemma HM.of (h : ∫ x, f x ∂μ = a) (k : a ≠ 0) : HM μ f a := ⟨.of_integral_ne_zero (h ▸ k),h⟩
lemma HM.prod {β} [MeasurableSpace β] {ν : Measure β} [SFinite μ] [SFinite ν] {g : β → ℝ} (h : HM μ f a) (k : HM ν g b) : HM (μ.prod ν) (fun p => f p.1*g p.2) (a*b) := ⟨h.i.mul_prod k.i, by rw [integral_prod_mul,h.e,k.e]⟩
lemma tonelli {β} [MeasurableSpace β] {ν : Measure β} [SFinite μ] [SFinite ν] (F : α × β → ℝ) (m : Measurable F) (p : ∀ x, 0 ≤ F x) (h : ∀ᵐ x ∂μ, HM ν (fun y => F (x,y)) (f x)) (k : HM μ f a) : HM (μ.prod ν) F a := by
  have i : Integrable F (μ.prod ν) := (integrable_prod_iff m.aestronglyMeasurable).2 ⟨h.mono fun _ h => h.i, k.i.congr (h.mono fun x h => by simp only [norm_of_nonneg (p _),h.e])⟩
  exact ⟨i, by rw [integral_prod _ i,← k.e]; /-> ⊢ ∫ (x : α), ∫ (y : β), F (x, y) ∂ν ∂μ = ∫ (x : α), f x ∂μ -/ exact integral_congr_ae (h.mono fun _ h => h.e)⟩
end
notation "HI" => HM volume
def ds (x y : Space) : ℝ := ∑ k, (x k-y k)^2
lemma ds_eq (x y) : ds x y = ‖x-y‖^2 := by simp [ds,EuclideanSpace.norm_sq_eq]
lemma ds_nn (x y) : 0 ≤ ds x y := by unfold ds; positivity
lemma ds_c (x y) : ds x y=ds y x := by simp [ds_eq,norm_sub_rev]
def ga (v : ℝ) (R x : Space) := G v (ds x R)
def g1 (v r x : ℝ) := exp (-(x-r)^2/v)/√(π*v)
lemma G_nn (v t) : 0 ≤ G v t := by unfold G; positivity
lemma G_pos {v} (h : 0<v) (t) : 0 < G v t := by unfold G; positivity
@[fun_prop] lemma ga_s (v R) : ContDiff ℝ (⊤:ℕ∞) (ga v R) := by unfold ga G ds; /-> ⊢ ContDiff ℝ ↑⊤ fun x => rexp ((-∑ k, (x.ofLp k - R.ofLp k) ^ 2) / v) / √(π * v) ^ 3 -/ fun_prop
@[fun_prop] lemma ga_c (v R) : Continuous (ga v R) := (ga_s v R).continuous
lemma ga_p (v R x) : ga v R x=∏ k, g1 v (R k) (x k) := by
  simp [ga,G,g1,ds,← exp_sum,← sum_div]
lemma hprod {f : Fin 3 → ℝ → ℝ} {a : Fin 3 → ℝ} (h : ∀ k, HI (f k) (a k)) : HI (fun x : Space => ∏ k, f k (x k)) (∏ k, a k) := by
  have m := EuclideanSpace.volume_preserving_symm_measurableEquiv_toLp (Fin 3)
  --> m : MeasurePreserving (⇑(MeasurableEquiv.toLp 2 (Fin 3 → ℝ)).symm) volume volume
  refine ⟨m.integrable_comp_of_integrable (Integrable.fintype_prod fun k => (h k).i), (m.integral_comp' (fun x => ∏ k, f k (x k))).trans ?_⟩
  --> ⊢ ∫ (y : Fin 3 → ℝ), ∏ k, f k (y k) ∂volume = ∏ k, a k
  rw [integral_fintype_prod_volume_eq_prod]; /-> ⊢ ∏ i, ∫ (x : ℝ), f i x = ∏ k, a k -/ simp only [(h _).e]
lemma g1_d (v r x) : HasDerivAt (g1 v r) (-2/v*(x-r)*g1 v r x) x :=
  (((((hasDerivAt_id' x).sub_const r).fun_pow 2).fun_neg.div_const v).exp.div_const √(π*v)).congr_deriv (by simp [g1]; /-> ⊢ rexp (-(x - r) ^ 2 / v) * (-(2 * (x - r)) / v) / √(π * v) = -2 / v * (x - r) * (rexp (-(x - r) ^ 2 / v) / √(π * v)) -/ ring)
section
variable {u v : ℝ}
lemma g1_i (h : 0<v) (r) (n : ℕ) : Integrable fun x => (x-r)^n*g1 v r x := by
  refine (((integrable_rpow_mul_exp_neg_mul_sq (inv_pos.2 h) (s:=n) (by linarith [n.cast_nonneg (α:=ℝ)])).comp_sub_right r).div_const √(π*v)).congr (.of_forall fun x => ?_)
  --> x : ℝ
  --> ⊢ (fun x => (x - r) ^ ↑n * rexp (-v⁻¹ * (x - r) ^ 2) / √(π * v)) x = (fun x => (x - r) ^ n * g1 v r x) x
  simp only [g1,rpow_natCast]; /-> ⊢ (x - r) ^ n * rexp (-v⁻¹ * (x - r) ^ 2) / √(π * v) = (x - r) ^ n * (rexp (-(x - r) ^ 2 / v) / √(π * v)) -/ ring_nf
lemma g10 (h : 0<v) (r) : HI (g1 v r) 1 := by
  refine .of ?_ one_ne_zero
  --> ⊢ ∫ (x : ℝ), g1 v r x = 1
  unfold g1
  --> ⊢ ∫ (x : ℝ), rexp (-(x - r) ^ 2 / v) / √(π * v) = 1
  rw [integral_div,integral_sub_right_eq_self (fun x => exp (-x^2/v)),div_eq_one_iff_eq (by positivity),← div_inv_eq_mul,← integral_gaussian]
  --> ⊢ ∫ (x : ℝ), rexp (-x ^ 2 / v) ∂volume = ∫ (x : ℝ), rexp (-v⁻¹ * x ^ 2)
  congr 1; ext x; /-> x : ℝ  ⊢ rexp (-x ^ 2 / v) = rexp (-v⁻¹ * x ^ 2) -/ ring_nf
lemma g11 (h : 0<v) (r) : HI (fun x => (x-r)*g1 v r x) 0 := by
  have i := (g1_i h r 1).const_mul (-2/v)
  --> i : Integrable (fun x => -2 / v * ((x - r) ^ 1 * g1 v r x)) volume
  simp only [pow_one,← mul_assoc] at i
  --> i : Integrable (fun x => -2 / v * (x - r) * g1 v r x) volume
  exact ((HM.mk i (integral_eq_zero_of_hasDerivAt_of_integrable (g1_d v r) i (g10 h r).i)).mul (-v/2)).c (fun x => by field_simp) (by simp)
lemma g12 (h : 0<v) (r) : HI (fun x => (x-r)^2*g1 v r x) (v/2) := by
  have i := ((g10 h r).add ((hm (g1_i h r 2)).mul (-2/v))).i
  --> i : Integrable (fun x => g1 v r x + -2 / v * ((x - r) ^ 2 * g1 v r x)) volume
  have := HM.mk i (integral_eq_zero_of_hasDerivAt_of_integrable (fun x => (((hasDerivAt_id' x).sub_const r).fun_mul (g1_d v r x)).congr_deriv (by ring)) i (g11 h r).i)
  --> this : HI (fun x => g1 v r x + -2 / v * ((x - r) ^ 2 * g1 v r x)) 0
  exact (((g10 h r).sub this).mul (v/2)).c (fun x => by field_simp; ring) (by simp)
lemma ga_1 (h : 0<v) (R) : HI (ga v R) 1 := (hprod fun k => g10 h (R k)).c (fun x => (ga_p ..).symm) (by simp)
lemma ga_2 (h : 0<v) (R : Space) (k) (a b : ℝ) : HI (fun x : Space => (x k-a)*(x k-b)*ga v R x) (v/2+(R k-a)*(R k-b)) := by
  have this (l) : HI (fun x => (if l=k then (x-a)*(x-b) else 1)*g1 v (R l) x) (if l=k then v/2+(R l-a)*(R l-b) else 1) := by
    split_ifs
    --> h✝ : l = k
    --> ⊢ HI (fun x => (x - a) * (x - b) * g1 v (R.ofLp l) x) (v / 2 + (R.ofLp l - a) * (R.ofLp l - b))
    · exact (((g12 h (R l)).add ((g11 h (R l)).mul (2*R l-a-b))).add ((g10 h (R l)).mul ((R l-a)*(R l-b)))).c (fun x => by ring) (by ring)
    --> h✝ : ¬l = k  ⊢ HI (fun x => 1 * g1 v (R.ofLp l) x) 1
    · simpa using g10 h _
  exact (hprod this).c (fun x => by rw [prod_mul_distrib,ga_p]; simp) (by simp)
def mid (u v : ℝ) (R S : Space) : Space := .toLp 2 fun k => (v*R k+u*S k)/(u+v)
lemma ga_mul (hu : 0<u) (h : 0<v) (R S x) : ga u R x*ga v S x=G (u+v) (ds R S)*ga (u*v/(u+v)) (mid u v R S) x := by
  simp only [ga,G,div_mul_div_comm,← exp_add,← mul_pow]
  --> ⊢ rexp (-ds x R / u + -ds x S / v) / (√(π * u) * √(π * v)) ^ 3 = rexp (-ds R S / (u + v) + -ds x (mid u v R S) / (u * v / (u + v))) / (√(π * (u + v)) * √(π * (u * v / (u + v)))) ^ 3
  congr 2
  --> ⊢ -ds x R / u + -ds x S / v = -ds R S / (u + v) + -ds x (mid u v R S) / (u * v / (u + v))
  · simp only [ds,mid,Fin.sum_univ_three]; field_simp; ring
  --> ⊢ √(π * u) * √(π * v) = √(π * (u + v)) * √(π * (u * v / (u + v)))
  · rw [← sqrt_mul (by positivity),← sqrt_mul (by positivity)]; congr 1; /-> ⊢ π * u * (π * v) = π * (u + v) * (π * (u * v / (u + v))) -/ field_simp
lemma ga_S (hu : 0<u) (h : 0<v) (R S) : HI (fun x => ga u R x*ga v S x) (G (u+v) (ds R S)) :=
  ((ga_1 (by positivity) _).mul _).c (fun x => (ga_mul hu h R S x).symm) (mul_one _)
def pd (f : Space → ℝ) (k : Fin 3) (x : Space) := fderiv ℝ f x (EuclideanSpace.single k 1)
lemma pd_eq {f : Space → ℝ} (h : Differentiable ℝ f) {k x a} (d : HasDerivAt (fun t : ℝ => f (x+t • EuclideanSpace.single k 1)) a 0) : pd f k x=a := ((h x).hasFDerivAt.hasLineDerivAt _).unique d
lemma ds_d (x R k) : HasDerivAt (fun t : ℝ => ds (x+t • EuclideanSpace.single k 1) R) (2*(x k-R k)) 0 := by
  refine (HasDerivAt.fun_sum (u:=univ) fun l _ => ((((hasDerivAt_id' (0:ℝ)).mul_const (EuclideanSpace.single k (1:ℝ) l)).const_add (x l)).sub_const (R l)).fun_pow 2).congr_deriv ?_
  --> ⊢ ∑ i, ↑2 * (x.ofLp i + 0 * (EuclideanSpace.single k 1).ofLp i - R.ofLp i) ^ (2 - 1) * (1 * (EuclideanSpace.single k 1).ofLp i) = 2 * (x.ofLp k - R.ofLp k)
  simp
lemma co_d (x R : Space) (k) : HasDerivAt (fun t : ℝ => (x+t • EuclideanSpace.single k 1 : Space) k-R k) 1 0 := by
  simp only [PiLp.add_apply,PiLp.smul_apply,EuclideanSpace.single_apply,if_true,smul_eq_mul,mul_one]; /-> ⊢ HasDerivAt (fun t => x.ofLp k + t - R.ofLp k) 1 0 -/ exact ((hasDerivAt_id _).const_add _).sub_const _
def dg (v : ℝ) (R : Space) (k : Fin 3) (x : Space) := -2/v*(x k-R k)*ga v R x
lemma ga_d (v R k x) : HasDerivAt (fun t : ℝ => ga v R (x+t • EuclideanSpace.single k 1)) (dg v R k x) 0 :=
  (((ds_d x R k).fun_neg.div_const v).exp.div_const (√(π*v)^3)).congr_deriv (by simp [dg,ga,G]; /-> ⊢ rexp (-ds x R / v) * (-(2 * (x.ofLp k - R.ofLp k)) / v) / √(π * v) ^ 3 = -2 / v * (x.ofLp k - R.ofLp k) * (rexp (-ds x R / v) / √(π * v) ^ 3) -/ ring)
lemma dg_S (hu : 0<u) (h : 0<v) (R S k) : HI (fun x => dg u R k x*dg v S k x) (G (u+v) (ds R S)*(2/(u+v)-4*(R k-S k)^2/(u+v)^2)) := by
  refine ((ga_2 (v:=u*v/(u+v)) (by positivity) (mid u v R S) k (R k) (S k)).mul (4/u/v*G (u+v) (ds R S))).c (fun x => ?_) ?_
  --> x : Space
  --> ⊢ 4 / u / v * G (u + v) (ds R S) * ((x.ofLp k - R.ofLp k) * (x.ofLp k - S.ofLp k) * ga (u * v / (u + v)) (mid u v R S) x) = dg u R k x * dg v S k x
  · unfold dg; /-> ⊢ … = -2 / u * (x.ofLp k - R.ofLp k) * ga u R x * (-2 / v * (x.ofLp k - S.ofLp k) * ga v S x) -/ linear_combination (-4/u/v*(x k-R k)*(x k-S k))*ga_mul hu h R S x
  --> ⊢ 4 / u / v * G (u + v) (ds R S) * (u * v / (u + v) / 2 + ((mid u v R S).ofLp k - R.ofLp k) * ((mid u v R S).ofLp k - S.ofLp k)) = G (u + v) (ds R S) * …
  · simp only [mid]; field_simp; /-> ⊢ 4 * G (u + v) (ds R S) * (u * v * (u + v) + 2 * (v * R.ofLp k + u * S.ofLp k - (u + v) * R.ofLp k) * (v * R.ofLp k + u * S.ofLp k - (u + v) * S.ofLp k)) = u * v * G (u + v) (ds R S) * 2 * ((u + v) * 2 - 4 * (R.ofLp k - S.ofLp k) ^ 2) -/ ring
lemma lap_s (v) (R S : Space) : ∑ k, G v (ds R S)*(2/v-4*(R k-S k)^2/v^2)=Lap v (ds R S) := by
  simp only [Lap,ds,Fin.sum_univ_three]; ring
lemma G_d (h : 0<v) (t) : HasDerivAt (G · t) (-Lap v t/4) v := by
  have p : 0<π*v := by positivity
  refine (((hasDerivAt_const v (-t)).fun_div (hasDerivAt_id' v) h.ne').exp.fun_div ((((hasDerivAt_id' v).const_mul π).sqrt p.ne').fun_pow 3) (by positivity)).congr_deriv ?_
  --> ⊢ (rexp (-t / v) * ((0 * v - -t * 1) / v ^ 2) * √(π * v) ^ 3 - rexp (-t / v) * (↑3 * √(π * v) ^ (3 - 1) * (π * 1 / (2 * √(π * v))))) / (√(π * v) ^ 3) ^ 2 = -Lap v t / 4
  simp only [Lap,G,Nat.reduceSub]; field_simp; simp only [mul_comm v π,sq_sqrt p.le]; /-> ⊢ ((v * 0 - -t) * (π * v) * 2 - v ^ 2 * π * ↑3) * 4 = -(π * v * 2 * (v * 6 - t * 4)) -/ ring
lemma K_eq (h : 0<v) (t) : K v t=2/√π*∫ s in (0:ℝ)..(√v)⁻¹, exp (-t*s^2) := by
  have := intervalIntegral.integral_comp_div (a:=0) (b:=1) (fun s => exp (-t*s^2)) (sqrt_pos.2 h).ne'
  have e : boys 0 (t/v)=∫ s in (0:ℝ)..1, exp (-t*(s/√v)^2) := by
    unfold boys; congr 1; ext s; rw [div_pow,sq_sqrt h.le]; ring_nf
  rw [K,e,this,sqrt_mul pi_pos.le,zero_div,smul_eq_mul]; field_simp
lemma K_d (h : 0<v) (t) : HasDerivAt (K · t) (-(π*G v t)) v := by
  have c : Continuous fun s : ℝ => exp (-t*s^2) := by fun_prop
  refine ((((c.integral_hasStrictDerivAt 0 _).hasDerivAt.comp v ((hasDerivAt_sqrt h.ne').fun_inv (by positivity))).const_mul (2/√π)).congr_of_eventuallyEq ((lt_mem_nhds h).mono fun u hu => K_eq hu t)).congr_deriv ?_
  rw [G,inv_pow,sq_sqrt h.le,sqrt_mul pi_pos.le]; field_simp; simp [sq_sqrt h.le,sq_sqrt pi_pos.le,mul_comm]
lemma K_lim (t) : Tendsto (K · t) atTop (𝓝 0) := by
  have c : Continuous fun s : ℝ => exp (-t*s^2) := by fun_prop
  have := ((c.integral_hasStrictDerivAt 0 0).hasDerivAt.continuousAt.tendsto.comp (tendsto_inv_atTop_zero.comp tendsto_sqrt_atTop)).const_mul (2/√π)
  rw [intervalIntegral.integral_same,mul_zero] at this
  exact this.congr' ((eventually_gt_atTop 0).mono fun v h => (K_eq h t).symm)
lemma K_lim' (v t) : Tendsto (fun u => K (v+u) t) atTop (𝓝 0) := (K_lim t).comp (tendsto_atTop_add_const_left _ _ tendsto_id)
lemma K_int (h : 0<v) (t) : HM (volume.restrict (.Ioi 0)) (fun u => π*G (v+u) t) (K v t) := by
  have d (u) (hu : u ∈ Set.Ici (0:ℝ)) := ((K_d (add_pos_of_pos_of_nonneg h hu) t).comp_const_add v u).fun_neg.congr_deriv (neg_neg _)
  --> d : ∀ u ∈ Set.Ici 0, HasDerivAt (fun i => -K (v + i) t) (π * G (v + u) t) u
  have p (u) (_ : u ∈ Set.Ioi (0:ℝ)) := mul_nonneg pi_pos.le (G_nn (v+u) t)
  --> p : ∀ u ∈ Set.Ioi 0, 0 ≤ π * G (v + u) t
  exact ⟨integrableOn_Ioi_deriv_of_nonneg' d p (K_lim' v t).neg,(integral_Ioi_of_hasDerivAt_of_nonneg' d p (K_lim' v t).neg).trans (by simp)⟩
lemma K_nn (h : 0<v) (t) : 0 ≤ K v t := (K_int h t).nn fun _ => mul_nonneg pi_pos.le (G_nn ..)
lemma r_g {r : ℝ} (h : 0<r) : 1/r=2/√π*∫ s in Set.Ioi (0:ℝ), exp (-r^2*s^2) := by
  rw [integral_gaussian_Ioi,sqrt_div pi_pos.le,sqrt_sq h.le]; field_simp
lemma K_le (h : 0<v) {r : ℝ} (p : 0<r) : K v (r^2) ≤ 1/r := by
  rw [K_eq h,r_g p,intervalIntegral.integral_of_le (by positivity)]
  --> ⊢ 2 / √π * ∫ (x : ℝ) in Set.Ioc 0 (√v)⁻¹, rexp (-r ^ 2 * x ^ 2) ∂volume ≤ 2 / √π * ∫ (s : ℝ) in Set.Ioi 0, rexp (-r ^ 2 * s ^ 2)
  exact mul_le_mul_of_nonneg_left (setIntegral_mono_set (integrable_exp_neg_mul_sq (by positivity)).integrableOn (.of_forall fun _ => (exp_pos _).le) Set.Ioc_subset_Ioi_self.eventuallyLE) (by positivity)
lemma r_int {r : ℝ} (h : 0<r) : ∫ u in Set.Ioi 0, π*G u (r^2)=1/r := by
  rw [r_g h,← integral_const_mul,← integral_comp_rpow_Ioi _ (p:= -2) (by norm_num)]
  refine setIntegral_congr_fun measurableSet_Ioi fun s (p : 0<s) => ?_
  norm_num [G,sqrt_mul pi_pos.le,sqrt_sq p.le,zpow_ofNat]
  field_simp; simp [pi_pos.le]
lemma ga_V (h : 0<v) (R S) : HI (fun x => ga v R x*(1/‖x-S‖)) (K v (ds R S)) := by
  have t := tonelli (ν:=volume) (fun p : ℝ × Space => π*(ga v R p.2*ga p.1 S p.2)) (by unfold ga G ds; fun_prop) (fun p => by unfold ga G; positivity) ((ae_restrict_mem measurableSet_Ioi).mono fun u hu => (ga_S h hu R S).mul π) (K_int h _)
  --> t : HM ((volume.restrict (Set.Ioi 0)).prod volume) (fun p => π * (ga v R p.2 * ga p.1 S p.2)) (K v (ds R S))
  have e : (fun x => ∫ u in Set.Ioi 0, π*(ga v R x*ga u S x)) =ᵐ[volume] fun x => ga v R x*(1/‖x-S‖) := by
    filter_upwards [volume.ae_ne S] with x hx
    --> x : Space;  hx : x ≠ S
    --> ⊢ ∫ (u : ℝ) in Set.Ioi 0, π * (ga v R x * ga u S x) = ga v R x * (1 / ‖x - S‖)
    rw [← r_int (norm_pos_iff.2 (sub_ne_zero.2 hx)),← integral_const_mul]
    --> ⊢ ∫ (u : ℝ) in Set.Ioi 0, π * (ga v R x * ga u S x) = ∫ (a : ℝ) in Set.Ioi 0, ga v R x * (π * G a (‖x - S‖ ^ 2))
    simp only [ga,ds_eq,mul_left_comm]
  exact ⟨t.i.integral_prod_right.congr e, by rw [← integral_congr_ae e,← t.e,integral_prod_symm _ t.i]⟩
lemma ga_K (h : 0<v) (hu : 0<u) (R S) : HI (fun x => ga v R x*K u (ds x S)) (K (v+u) (ds R S)) := by
  have t := tonelli (ν:=volume) (fun p : ℝ × Space => ga v R p.2*(π*G (u+p.1) (ds p.2 S))) (by unfold ga G ds; fun_prop) (fun p => by unfold ga G; positivity) ((ae_restrict_mem measurableSet_Ioi).mono fun s (hs : 0<s) => ((ga_S h (add_pos hu hs) R S).mul π).c (fun x => mul_left_comm ..) (by rw [add_assoc])) (K_int (add_pos h hu) (ds R S))
  --> t : HM ((volume.restrict (Set.Ioi 0)).prod volume) (fun p => ga v R p.2 * (π * G (u + p.1) (ds p.2 S))) (K (v + u) (ds R S))
  have := HM.mk t.i.integral_prod_right ((integral_prod_symm _ t.i).symm.trans t.e)
  --> this : HI (fun y => ∫ (x : ℝ) in Set.Ioi 0, ga v R (x, y).2 * (π * G (u + (x, y).1) (ds (x, y).2 S)) ∂volume) (K (v + u) (ds R S))
  exact this.c (fun x => ((K_int hu (ds x S)).mul (ga v R x)).e) rfl
lemma ga_E (h : 0<v) (hu : 0<u) (R S) : HI (fun p : Space × Space => ga v R p.1*(ga u S p.2*(1/‖p.1-p.2‖))) (K (v+u) (ds R S)) := by
  refine tonelli _ (by fun_prop) (fun p => by unfold ga G; positivity) (.of_forall fun x => ?_) (ga_K h hu R S)
  --> x : Space
  --> ⊢ HI (fun y => ga v R (x, y).1 * (ga u S (x, y).2 * (1 / ‖(x, y).1 - (x, y).2‖))) (ga v R x * K u (ds x S))
  exact ((ga_V hu S x).mul (ga v R x)).c (fun y => by rw [norm_sub_rev]) (by rw [ds_c])
end
lemma bil {ι α} [MeasureSpace α] (s : Finset ι) (c d : ι → ℝ) {f g : ι → α → ℝ} {S : ι → ι → ℝ} (h : ∀ i ∈ s, ∀ j ∈ s, HI (fun x => f i x*g j x) (S i j)) : HI (fun x => (∑ i ∈ s, c i*f i x)*∑ i ∈ s, d i*g i x) (∑ i ∈ s, ∑ j ∈ s, c i*d j*S i j) :=
  (HM.sum s fun i hi => HM.sum s fun j hj => (h i hi j hj).mul (c i*d j)).c (fun x => by rw [sum_mul_sum]; congr! 2; ring) rfl
section
variable {ι : Type} {s : Finset ι} {u v : ι → ℝ}
def gs (s : Finset ι) (v : ι → ℝ) (R : ι → Space) (c : ι → ℝ) (x) := ∑ i ∈ s, c i*ga (v i) (R i) x
@[fun_prop] lemma gs_s (R c) : ContDiff ℝ (⊤:ℕ∞) (gs s v R c) := by unfold gs; /-> ⊢ ContDiff ℝ ↑⊤ fun x => ∑ i ∈ s, c i * ga (v i) (R i) x -/ fun_prop
lemma gs_S (h : ∀ i ∈ s, 0<v i) (R c d) : HI (fun x => gs s v R c x*gs s v R d x) (∑ i ∈ s, ∑ j ∈ s, c i*d j*G (v i+v j) (ds (R i) (R j))) := bil s c d fun i hi j hj => ga_S (h i hi) (h j hj) _ _
lemma gs_d (R c k x) : pd (gs s v R c) k x=∑ i ∈ s, c i*dg (v i) (R i) k x := pd_eq ((gs_s R c).differentiable (by simp)) (HasDerivAt.fun_sum fun i _ => (ga_d ..).const_mul _)
lemma gs_T (hu : ∀ i ∈ s, 0<u i) (h : ∀ i ∈ s, 0<v i) (R c d) : (∀ k, Integrable fun x => pd (gs s u R c) k x*pd (gs s v R d) k x) ∧ ∑ k, ∫ x, pd (gs s u R c) k x*pd (gs s v R d) k x=∑ i ∈ s, ∑ j ∈ s, c i*d j*Lap (u i+v j) (ds (R i) (R j)) := by
  have t (k) := bil s c d fun i hi j hj => dg_S (hu i hi) (h j hj) (R i) (R j) k
  --> t : ∀ (k : Fin 3), HI (fun x => (∑ i ∈ s, c i * dg (u i) (R i) k x) * ∑ i ∈ s, d i * dg (v i) (R i) k x) (∑ i ∈ s, ∑ j ∈ s, c i * d j * (G (u i + v j) (ds (R i) (R j)) * (2 / (u i + v j) - 4 * ((R i).ofLp k - (R j).ofLp k) ^ 2 / (u i + v j) ^ 2)))
  simp only [gs_d]
  --> ⊢ (∀ (k : Fin 3), Integrable (fun x => (∑ i ∈ s, c i * dg (u i) (R i) k x) * ∑ i ∈ s, d i * dg (v i) (R i) k x) volume) ∧ ∑ x, ∫ (x_1 : Space), (∑ i ∈ s, c i * dg (u i) (R i) x x_1) * ∑ i ∈ s, d i * dg (v i) (R i) x x_1 = …
  refine ⟨fun k => (t k).i,?_⟩
  --> ⊢ ∑ x, ∫ (x_1 : Space), (∑ i ∈ s, c i * dg (u i) (R i) x x_1) * ∑ i ∈ s, d i * dg (v i) (R i) x x_1 = ∑ i ∈ s, ∑ j ∈ s, c i * d j * Lap (u i + v j) (ds (R i) (R j))
  simp only [(t _).e,← lap_s,Fin.sum_univ_three,mul_add,sum_add_distrib]
lemma K_psd (h : ∀ i ∈ s, 0<v i) (R : ι → Space) (c : ι → ℝ) : 0 ≤ ∑ i ∈ s, ∑ j ∈ s, c i*c j*K (v i+v j) (ds (R i) (R j)) := by
  rw [← (HM.sum s fun i hi => HM.sum s fun j hj => (K_int (add_pos (h i hi) (h j hj)) (ds (R i) (R j))).mul (c i*c j)).e]
  --> ⊢ 0 ≤ ∫ (x : ℝ) in Set.Ioi 0, ∑ i ∈ s, ∑ i_1 ∈ s, c i * c i_1 * (π * G (v i + v i_1 + x) (ds (R i) (R i_1)))
  refine setIntegral_nonneg measurableSet_Ioi fun u (p : 0<u) => ?_
  --> u : ℝ;  p : 0 < u
  --> ⊢ 0 ≤ ∑ i ∈ s, ∑ i_1 ∈ s, c i * c i_1 * (π * G (v i + v i_1 + u) (ds (R i) (R i_1)))
  refine (mul_nonneg pi_pos.le ((gs_S (fun i hi => add_pos (h i hi) (half_pos p)) R c c).nn fun _ => mul_self_nonneg _)).trans_eq ?_
  --> ⊢ π * ∑ i ∈ s, ∑ j ∈ s, c i * c j * G (v i + u / 2 + (v j + u / 2)) (ds (R i) (R j)) = …
  simp only [mul_sum]; refine sum_congr rfl fun i _ => sum_congr rfl fun j _ => ?_; /-> i : ι;  x✝¹ : i ∈ s;  j : ι;  x✝ : j ∈ s  ⊢ π * (c i * c j * …) = c i * c j * (π * G (v i + v j + u) (ds (R i) (R j))) -/ ring_nf
end
structure Test {E} [NormedAddCommGroup E] [NormedSpace ℝ E] (f : E → ℝ) : Prop where
  s : ContDiff ℝ (⊤:ℕ∞) f
  k : HasCompactSupport f
def TT (f : Space → ℝ) := ∑ k, ∫ x, pd f k x^2
section
variable {f g : Space → ℝ}
lemma Test.d (h : Test f) (k) : Test (pd f k) := ⟨(h.s.fderiv_right (by simp)).clm_apply contDiff_const,h.k.fderiv_apply ℝ _⟩
lemma Test.sq (h : Test f) : Test (fun x => f x^2) := ⟨h.s.pow 2,h.k.comp_left (g:=fun x : ℝ => x^2) (by simp)⟩
lemma Test.i (h : Test f) : HI f (∫ x, f x) := hm (h.s.continuous.integrable_of_hasCompactSupport h.k)
lemma Test.m (h : Test f) (c : Continuous g) : HI (fun x => g x*f x) (∫ x, g x*f x) := hm ((c.mul h.s.continuous).integrable_of_hasCompactSupport h.k.mul_left)
lemma Test.t (h : Test f) : HI (fun x => ∑ k, pd f k x^2) (TT f) := HM.all fun k => (h.d k).sq.i
lemma pd_c (h : ContDiff ℝ (⊤:ℕ∞) f) (k) : Continuous (pd f k) := (h.continuous_fderiv (by simp)).clm_apply continuous_const
lemma pd_l (h : ContDiff ℝ (⊤:ℕ∞) f) (k x) : HasDerivAt (fun t : ℝ => f (x+t • EuclideanSpace.single k 1)) (pd f k x) 0 := (h.differentiable (by simp) x).hasFDerivAt.hasLineDerivAt _
lemma Test.ibp (h : Test f) (c : ContDiff ℝ (⊤:ℕ∞) g) (k) {d : Space → ℝ} (e : ∀ x, HasDerivAt (fun t : ℝ => g (x+t • EuclideanSpace.single k 1)) (d x) 0) : HI (fun x => g x*pd f k x+d x*f x) 0 := by
  have a := (h.d k).m c.continuous
  --> a : HI (fun x => g x * pd f k x) (∫ (x : Space), g x * pd f k x)
  have b := h.m (pd_c c k)
  --> b : HI (fun x => pd g k x * f x) (∫ (x : Space), pd g k x * f x)
  refine (a.add b).c (fun x => by rw [pd_eq (c.differentiable (by simp)) (e x)]) (eq_neg_iff_add_eq_zero.1 ?_)
  --> ⊢ ∫ (x : Space), g x * pd f k x = -∫ (x : Space), pd g k x * f x
  exact integral_mul_fderiv_eq_neg_fderiv_mul_of_integrable b.i a.i (h.m c.continuous).i (fun x _ => c.differentiable (by simp) x) (fun x _ => h.s.differentiable (by simp) x)
lemma hardy0 (h : Test f) (R) {e : ℝ} (p : 0<e) : ∫ x, 1/(4*(ds x R+e))*f x^2 ≤ TT f := by
  have q (x) : 0<ds x R+e := by linarith [ds_nn x R]
  have t (k) := h.sq.ibp (g:=fun x => (x k-R k)/(ds x R+e)) (ContDiff.div (by fun_prop) (by unfold ds; fun_prop) fun x => (q x).ne') k fun x => (co_d x R k).fun_div ((ds_d x R k).add_const e) (q _).ne'
  --> t : ∀ (k : Fin 3), HI (fun x => (x.ofLp k - R.ofLp k) / (ds x R + e) * pd (fun x => f x ^ 2) k x + (1 * (ds (x + 0 • EuclideanSpace.single k 1) R + e) - ((x + 0 • EuclideanSpace.single k 1).ofLp k - R.ofLp k) * (2 * (x.ofLp k - R.ofLp k))) / (ds (x + 0 • EuclideanSpace.single k 1) R + e) ^ 2 * f x ^ 2) 0
  have d (k x) : pd (fun x => f x^2) k x=2*f x*pd f k x := pd_eq (h.sq.s.differentiable (by simp)) (((pd_l h.s k x).fun_pow 2).congr_deriv (by simp))
  refine ((h.sq.m (g:=fun x => 1/(4*(ds x R+e))) (continuous_const.div (by unfold ds; fun_prop) fun x => by linarith [q x])).le (h.t.add ((HM.all t).div 2)) fun x => ?_).trans (by simp)
  --> x : Space
  --> ⊢ 1 / (4 * (ds x R + e)) * f x ^ 2 ≤ ∑ k, pd f k x ^ 2 + (∑ i, ((x.ofLp i - R.ofLp i) / (ds x R + e) * pd (fun x => f x ^ 2) i x + (1 * (ds (x + 0 • EuclideanSpace.single i 1) R + e) - ((x + 0 • EuclideanSpace.single i 1).ofLp i - R.ofLp i) * (2 * (x.ofLp i - R.ofLp i))) / (ds (x + 0 • EuclideanSpace.single i 1) R + e) ^ 2 * f x ^ 2)) / 2
  simp only [d,zero_smul,add_zero]
  --> ⊢ 1 / (4 * (ds x R + e)) * f x ^ 2 ≤ ∑ k, pd f k x ^ 2 + (∑ x_1, ((x.ofLp x_1 - R.ofLp x_1) / (ds x R + e) * (2 * f x * pd f x_1 x) + (1 * (ds x R + e) - (x.ofLp x_1 - R.ofLp x_1) * (2 * (x.ofLp x_1 - R.ofLp x_1))) / (ds x R + e) ^ 2 * f x ^ 2)) / 2
  have : 0 ≤ ∑ k, (pd f k x+(x k-R k)/(ds x R+e)*f x/2)^2+5/4*e*(f x/(ds x R+e))^2 := by positivity
  rw [← sub_nonneg]; refine this.trans_eq ?_
  --> ⊢ ∑ k, (pd f k x + (x.ofLp k - R.ofLp k) / (ds x R + e) * f x / 2) ^ 2 + 5 / 4 * e * (f x / (ds x R + e)) ^ 2 = … - 1 / (4 * (ds x R + e)) * f x ^ 2
  have := q x
  --> this : 0 < ds x R + e
  simp only [Fin.sum_univ_three]; field_simp; simp only [ds,Fin.sum_univ_three]; ring
lemma loc_int {E} [TopologicalSpace E] [MeasureSpace E] [OpensMeasurableSpace E] {f g V : E → ℝ} (c : Continuous f) (k : HasCompactSupport f) (d : Continuous g) (p : ∀ x, g x ≠ 0) (i : Integrable fun x => g x*V x) : Integrable fun x => V x*f x^2 := by
  have c' : Continuous fun x => f x/g x*f x := (c.div d p).mul c
  obtain ⟨C,h⟩ := c'.bounded_above_of_compact_support k.mul_left
  --> C : ℝ;  h : ∀ (x : E), ‖f x / g x * f x‖ ≤ C
  exact (i.bdd_mul c'.aestronglyMeasurable (.of_forall h)).congr (.of_forall fun x => by have := p x; dsimp only; /-> x : E;  this : g x ≠ 0  ⊢ f x / g x * f x * (g x * V x) = V x * f x ^ 2 -/ field_simp)
lemma Test.v (h : Test f) (R) : Integrable fun x => 1/‖x-R‖*f x^2 := loc_int h.s.continuous h.k (ga_c 1 0) (fun _ => (G_pos one_pos _).ne') (ga_V one_pos 0 R).i
lemma cap_c (R : Space) {r : ℝ} (p : 0<r) : Continuous fun x => 1/max ‖x-R‖ r := continuous_const.div (by fun_prop) fun x => by positivity
lemma hardy (h : Test f) (R) {r : ℝ} (p : 0<r) : ∫ x, 1/‖x-R‖*f x^2 ≤ (∫ x, 1/max ‖x-R‖ r*f x^2)+r*TT f := by
  have c := h.s.continuous
  --> c : Continuous f
  have l (x : Space) {e : ℝ} (p : 0<e) : ‖x-R‖ ≤ √(‖x-R‖^2+e) := le_sqrt_of_sq_le (by linarith)
  have n : ∀ᵐ x : Space, 0<‖x-R‖ := (volume.ae_ne R).mono fun x h => norm_pos_iff.2 (sub_ne_zero.2 h)
  have t : Tendsto (fun e => ∫ x, 1/√(‖x-R‖^2+e)*f x^2) (𝓝[>] 0) (𝓝 (∫ x, 1/‖x-R‖*f x^2)) := by
    refine tendsto_integral_filter_of_dominated_convergence _ (.of_forall fun e => Measurable.aestronglyMeasurable (by fun_prop)) (eventually_nhdsWithin_of_forall fun e he => n.mono fun x hx => ?_) (h.v R) (n.mono fun x hx => ?_)
    --> e : ℝ;  he : e ∈ Set.Ioi 0;  x : Space;  hx : 0 < ‖x - R‖
    --> ⊢ ‖1 / √(‖x - R‖ ^ 2 + e) * f x ^ 2‖ ≤ 1 / ‖x - R‖ * f x ^ 2
    · rw [norm_of_nonneg (by positivity)]; gcongr; /-> ⊢ ‖x - R‖ ≤ √(‖x - R‖ ^ 2 + e) -/ exact l x he
    --> x : Space;  hx : 0 < ‖x - R‖
    --> ⊢ Tendsto (fun n => 1 / √(‖x - R‖ ^ 2 + n) * f x ^ 2) (𝓝[>] 0) (𝓝 (1 / ‖x - R‖ * f x ^ 2))
    · have : ContinuousAt (fun e => 1/√(‖x-R‖^2+e)*f x^2) 0 := by fun_prop (disch:=positivity)
      simpa using this.tendsto.mono_left (nhdsWithin_le_nhds (s:=.Ioi 0))
  refine le_of_tendsto t (eventually_nhdsWithin_of_forall fun e (he : 0<e) => ?_)
  --> e : ℝ;  he : 0 < e
  --> ⊢ ∫ (x : Space), 1 / √(‖x - R‖ ^ 2 + e) * f x ^ 2 ≤ (∫ (x : Space), 1 / max ‖x - R‖ r * f x ^ 2) + r * TT f
  grw [← hardy0 h R he]
  --> ⊢ … ≤ … + r * ∫ (x : Space), 1 / (4 * (ds x R + e)) * f x ^ 2
  simp only [ds_eq]
  --> ⊢ … ≤ … + r * ∫ (x : Space), 1 / (4 * (‖x - R‖ ^ 2 + e)) * f x ^ 2
  refine (h.sq.m (by fun_prop (disch:=intros; positivity))).le ((h.sq.m (cap_c R p)).add ((h.sq.m (by fun_prop (disch:=intros; positivity))).mul r)) fun x => ?_
  --> x : Space
  --> ⊢ 1 / √(‖x - R‖ ^ 2 + e) * f x ^ 2 ≤ 1 / max ‖x - R‖ r * f x ^ 2 + r * (1 / (4 * (‖x - R‖ ^ 2 + e)) * f x ^ 2)
  rw [← mul_assoc,← add_mul]; gcongr ?_*_
  --> ⊢ 1 / √(‖x - R‖ ^ 2 + e) ≤ 1 / max ‖x - R‖ r + r * (1 / (4 * (‖x - R‖ ^ 2 + e)))
  have a := l x he
  --> a : ‖x - R‖ ≤ √(‖x - R‖ ^ 2 + e)
  have b : 0<√(‖x-R‖^2+e) := by positivity
  conv_rhs => rw [← sq_sqrt (show 0 ≤ ‖x-R‖^2+e by positivity)]
  --> ⊢ 1 / √(‖x - R‖ ^ 2 + e) ≤ 1 / max ‖x - R‖ r + r * (1 / (4 * √(‖x - R‖ ^ 2 + e) ^ 2))
  generalize √(‖x-R‖^2+e)=s at a b
  --> s : ℝ;  a : ‖x - R‖ ≤ s;  b : 0 < s  ⊢ 1 / s ≤ 1 / max ‖x - R‖ r + r * (1 / (4 * s ^ 2))
  rcases le_total ‖x-R‖ r with k|k
  --> k : ‖x - R‖ ≤ r
  · rw [max_eq_right k]; field_simp; /-> ⊢ s * r * 4 ≤ s ^ 2 * 4 + r ^ 2 -/ nlinarith [sq_nonneg (2*s-r)]
  --> k : r ≤ ‖x - R‖
  · rw [max_eq_left k]; /-> ⊢ 1 / s ≤ 1 / ‖x - R‖ + r * (1 / (4 * s ^ 2)) -/ exact le_add_of_le_of_nonneg (one_div_le_one_div_of_le (by linarith) a) (by positivity)
end
section
variable {α β : Type} [MeasurableSpace α] [MeasurableSpace β] {f g : α → ℝ}
def Bd (f : α → ℝ) := Measurable f ∧ ∃ C, ∀ x, ‖f x‖ ≤ C
lemma Bd.const (c : ℝ) : Bd fun _ : α => c := ⟨measurable_const,_,fun _ => le_rfl⟩
lemma Bd.sub : Bd f → Bd g → Bd fun x => f x-g x := fun ⟨a,_,b⟩ ⟨c,_,d⟩ => ⟨a.sub c,_,fun x => norm_sub_le_of_le (b x) (d x)⟩
lemma Bd.add : Bd f → Bd g → Bd fun x => f x+g x := fun ⟨a,_,b⟩ ⟨c,_,d⟩ => ⟨a.add c,_,fun x => norm_add_le_of_le (b x) (d x)⟩
lemma Bd.mul : Bd f → Bd g → Bd fun x => f x*g x := fun ⟨a,_,b⟩ ⟨c,_,d⟩ => ⟨a.mul c,_,fun x => norm_mul_le_of_le (b x) (d x)⟩
lemma Bd.sq (h : Bd f) : Bd fun x => f x^2 := by simpa only [pow_two] using h.mul h
lemma Bd.comp (h : Bd f) {k : β → α} (m : Measurable k) : Bd fun x => f (k x) := ⟨h.1.comp m,h.2.imp fun _ h _ => h _⟩
lemma Bd.i (h : Bd f) (μ : Measure α) [IsProbabilityMeasure μ] : HM μ f (∫ x, f x ∂μ) := h.2.elim fun C b => hm (.of_bound h.1.aestronglyMeasurable C (.of_forall b))
lemma Bd.int {f : α × β → ℝ} (h : Bd f) (μ : Measure β) [IsProbabilityMeasure μ] : Bd fun x => ∫ y, f (x,y) ∂μ := h.2.elim fun C b => ⟨h.1.stronglyMeasurable.integral_prod_right'.measurable,_,fun x => norm_integral_le_of_norm_le_const (.of_forall fun y => b _)⟩
lemma Bd.var (h : Bd f) (μ : Measure α) [IsProbabilityMeasure μ] : ∫ x, (f x-∫ y, f y ∂μ)^2 ∂μ=(∫ x, f x^2 ∂μ)-(∫ x, f x ∂μ)^2 :=
  ((((h.sq.i μ).sub ((h.i μ).mul (2*∫ y, f y ∂μ))).add ((Bd.const ((∫ y, f y ∂μ)^2)).i μ)).c (fun x => by ring) (by simp; ring)).e
def Po (μ : Measure α) (f g : α → ℝ) := (∫ x, f x^2 ∂μ)-(∫ x, f x ∂μ)^2 ≤ ∫ x, g x ∂μ
lemma po_prod (μ : Measure α) (ν : Measure β) [IsProbabilityMeasure μ] [IsProbabilityMeasure ν] {f g k : α × β → ℝ} (hf : Bd f) (hg : Bd g) (hk : Bd k) (a : ∀ y, Po μ (fun x => f (x,y)) fun x => g (x,y)) (b : ∀ x, Po ν (fun y => f (x,y)) fun y => k (x,y)) : Po (μ.prod ν) f fun p => g p+k p := …  -- left out, as it's proved elsewhere
end
def gm (v r : ℝ) : Measure ℝ := volume.withDensity fun x => .ofReal (g1 v r x)
lemma g1_nn (v r x) : 0 ≤ g1 v r x := by unfold g1; positivity
lemma gm_e (v r) (f : ℝ → ℝ) : ∫ x, f x ∂gm v r=∫ x, f x*g1 v r x := by
  rw [gm,integral_withDensity_eq_integral_toReal_smul (by unfold g1; fun_prop) (by simp)]; /-> ⊢ ∫ (x : ℝ), (ENNReal.ofReal (g1 v r x)).toReal • f x ∂volume = ∫ (x : ℝ), f x * g1 v r x -/ simp [g1_nn,mul_comm]
lemma gm_i (v r) (f : ℝ → ℝ) : Integrable f (gm v r) ↔ Integrable fun x => f x*g1 v r x := by
  rw [gm,integrable_withDensity_iff (by unfold g1; fun_prop) (by simp)]; /-> ⊢ Integrable (fun x => f x * (ENNReal.ofReal (g1 v r x)).toReal) volume ↔ … -/ simp [g1_nn]
lemma gm_p {v} (h : 0<v) (r) : IsProbabilityMeasure (gm v r) := by
  rw [isProbabilityMeasure_iff_real]; /-> ⊢ (gm v r).real Set.univ = 1 -/ simpa [(g10 h r).e] using gm_e v r fun _ => 1
lemma po1 {v} (h : 0<v) (r) {f d : ℝ → ℝ} (hf : Bd f) (hd : Bd d) (c : Continuous d) (k : HasCompactSupport d) (e : ∀ x, HasDerivAt f (d x) x) : Po (gm v r) f fun x => v/2*d x^2 := by
  have := gm_p h r
  --> this : IsProbabilityMeasure (gm v r)
  have c2 : Continuous fun x => d x^2 := by fun_prop
  let F (x) := ∫ t in (0:ℝ)..x, d t^2
  have dF (x) : HasDerivAt F (d x^2) x := (c2.integral_hasStrictDerivAt 0 x).hasDerivAt
  have i : Integrable fun x => d x^2 := c2.integrable_of_hasCompactSupport (k.comp_left (g:=fun x : ℝ => x^2) (by simp))
  have bb (x) : ‖F x‖ ≤ ∫ x, ‖d x^2‖ := intervalIntegral.norm_integral_le_integral_norm_uIoc.trans (setIntegral_le_integral i.norm (.of_forall fun _ => norm_nonneg _))
  have b : Bd F := ⟨(Differentiable.continuous fun x => (dF x).differentiableAt).measurable,_,bb⟩
  have cs (x y) (l : x<y) : (f x-f y)^2 ≤ (x-y)*(F x-F y) := by
    have := discrim_le_zero (a:=y-x) (b:= -2*(f y-f x)) (c:=F y-F x) fun a => by
      --> a : ℝ  ⊢ 0 ≤ (y - x) * (a * a) + -2 * (f y - f x) * a + (F y - F x)
      have := monotone_of_hasDerivAt_nonneg (fun t => ((dF t).fun_sub ((e t).const_mul (2*a))).fun_add ((hasDerivAt_id' t).const_mul (a^2))) (fun t => by dsimp; nlinarith [sq_nonneg (d t-a)]) l.le
      --> this : (fun i => F i - 2 * a * f i + a ^ 2 * i) x ≤ (fun i => F i - 2 * a * f i + a ^ 2 * i) y
      linarith
    --> this : discrim (y - x) (-2 * (f y - f x)) (F y - F x) ≤ 0
    unfold discrim at this; /-> this : (-2 * (f y - f x)) ^ 2 - 4 * (y - x) * (F y - F x) ≤ 0 -/ linarith
  have X : HM (gm v r) (fun x => x-r) 0 := ⟨(gm_i ..).2 (g11 h r).i,(gm_e ..).trans (g11 h r).e⟩
  have j := X.i.bdd_mul b.1.aestronglyMeasurable (.of_forall bb)
  --> j : Integrable (fun x => F x * (x - r)) (gm v r)
  have S := (hd.sq.i (gm v r)).sub ((hm j).mul (2/v))
  --> S : HM (gm v r) (fun x => d x ^ 2 - 2 / v * (F x * (x - r))) (∫ (x : ℝ), d x ^ 2 ∂gm v r - 2 / v * ∫ (x : ℝ), F x * (x - r) ∂gm v r)
  have z := integral_eq_zero_of_hasDerivAt_of_integrable (fun x => ((dF x).fun_mul (g1_d v r x)).congr_deriv (by ring)) ((gm_i ..).1 S.i) ((gm_i ..).1 (b.i (gm v r)).i)
  --> z : ∫ (x : ℝ), (d x ^ 2 - 2 / v * (F x * (x - r))) * g1 v r x = 0
  rw [← gm_e,S.e,sub_eq_zero] at z
  --> z : ∫ (x : ℝ), d x ^ 2 ∂gm v r = 2 / v * ∫ (x : ℝ), F x * (x - r) ∂gm v r
  have O : HM (gm v r) (fun _ => 1) 1 := ⟨by simp,by simp⟩
  --> O : HM (gm v r) (fun x => 1) 1
  have t := ((((hf.sq.i (gm v r)).prod O).add (O.prod (hf.sq.i _))).sub (((hf.i _).prod (hf.i _)).mul 2)).le (((((hm j).prod O).add (O.prod (hm j))).sub (X.prod (b.i _))).sub ((b.i _).prod X)) fun ⟨x,y⟩ => by
    --> x✝ : ℝ × ℝ;  x y : ℝ
    --> ⊢ f (x, y).1 ^ 2 * 1 + 1 * f (x, y).2 ^ 2 - 2 * (f (x, y).1 * f (x, y).2) ≤ F (x, y).1 * ((x, y).1 - r) * 1 + 1 * (F (x, y).2 * ((x, y).2 - r)) - ((x, y).1 - r) * F (x, y).2 - F (x, y).1 * ((x, y).2 - r)
    dsimp only
    --> ⊢ f x ^ 2 * 1 + 1 * f y ^ 2 - 2 * (f x * f y) ≤ F x * (x - r) * 1 + 1 * (F y * (y - r)) - (x - r) * F y - F x * (y - r)
    rcases lt_trichotomy x y with l|rfl|l
    --> l : x < y
    · linarith [cs _ _ l]
    --> ⊢ f x ^ 2 * 1 + 1 * f x ^ 2 - 2 * (f x * f x) ≤ F x * (x - r) * 1 + 1 * (F x * (x - r)) - (x - r) * F x - F x * (x - r)
    · linarith
    --> l : y < x
    · linarith [cs _ _ l]
  --> t : (∫ (x : ℝ), f x ^ 2 ∂gm v r) * 1 + 1 * ∫ (x : ℝ), f x ^ 2 ∂gm v r - 2 * ((∫ (x : ℝ), f x ∂gm v r) * ∫ (x : ℝ), f x ∂gm v r) ≤ (∫ (x : ℝ), F x * (x - r) ∂gm v r) * 1 + 1 * ∫ (x : ℝ), F x * (x - r) ∂gm v r - 0 * ∫ (x : ℝ), F x ∂gm v r - (∫ (x : ℝ), F x ∂gm v r) * 0
  rw [Po,integral_const_mul,z,← mul_assoc,show v/2*(2/v)=1 by field_simp]; /-> ⊢ ∫ (x : ℝ), f x ^ 2 ∂gm v r - (∫ (x : ℝ), f x ∂gm v r) ^ 2 ≤ 1 * ∫ (x : ℝ), F x * (x - r) ∂gm v r -/ linarith
def e3 : ℝ × ℝ × ℝ ≃ᵐ Space := (((MeasurableEquiv.refl ℝ).prodCongr MeasurableEquiv.finTwoArrow.symm).trans (MeasurableEquiv.piFinSuccAbove (fun _ : Fin 3 => ℝ) 0).symm).trans (MeasurableEquiv.toLp 2 _)
lemma e3_e (p) : e3 p= !₂[p.1,p.2.1,p.2.2] := by ext k; fin_cases k <;> rfl
lemma e3_m : MeasurePreserving e3 := (PiLp.volume_preserving_toLp (Fin 3)).comp ((volume_preserving_piFinSuccAbove (fun _ : Fin 3 => ℝ) 0).symm.comp ((MeasurePreserving.id volume).prod (volume_preserving_finTwoArrow ℝ).symm))
lemma Test.b {f : Space → ℝ} (h : Test f) : Bd f := ⟨h.s.continuous.measurable,h.s.continuous.bounded_above_of_compact_support h.k⟩
lemma poinc {f : Space → ℝ} (h : Test f) {v} (p : 0<v) (R) : ∫ x, ga v R x*f x^2 ≤ (∫ x, ga v R x*f x)^2+v/2*∑ k, ∫ x, ga v R x*pd f k x^2 := by
  have := gm_p p
  --> this : ∀ (r : ℝ), IsProbabilityMeasure (gm v r)
  have L (k) (l : ℝ → Space) (e : ∀ t, l t=l 0+t • EuclideanSpace.single k 1) : Po (gm v (R k)) (fun t => f (l t)) fun t => v/2*pd f k (l t)^2 := by
    generalize l 0=x at e
    --> x : Space;  e : ∀ (t : ℝ), l t = x + t • EuclideanSpace.single k 1
    have i : Isometry l := .of_dist_eq fun a b => by simp [e,dist_eq_norm,← sub_smul,norm_smul]
    refine po1 p _ (h.b.comp i.continuous.measurable) ((h.d k).b.comp i.continuous.measurable) ((pd_c h.s k).comp i.continuous) ((h.d k).k.comp_isClosedEmbedding i.isClosedEmbedding) fun t => (h.s.differentiable (by simp) _).hasFDerivAt.comp_hasDerivAt t ?_
    --> t : ℝ  ⊢ HasDerivAt l (EuclideanSpace.single k 1) t
    rw [funext e]; /-> ⊢ HasDerivAt (fun x_1 => x + x_1 • EuclideanSpace.single k 1) (EuclideanSpace.single k 1) t -/ exact (((hasDerivAt_id' t).smul_const _).const_add x).congr_deriv (one_smul ..)
  have a := h.b.comp e3.measurable
  --> a : Bd fun x => f (e3 x)
  have b (k) := ((Bd.const (v/2)).mul (h.d k).b.sq).comp e3.measurable
  --> b : ∀ (k : Fin 3), Bd fun x => v / 2 * pd f k (e3 x) ^ 2
  have t := po_prod (gm v (R 0)) ((gm v (R 1)).prod (gm v (R 2))) a (b 0) ((b 1).add (b 2)) (fun y => L 0 _ fun t => by ext k; fin_cases k <;> simp [e3_e]) fun x =>
    po_prod _ _ (a.comp measurable_prodMk_left) ((b 1).comp measurable_prodMk_left) ((b 2).comp measurable_prodMk_left) (fun y => L 1 _ fun t => by ext k; fin_cases k <;> simp [e3_e]) (fun y => L 2 _ fun t => by ext k; /-> x y t : ℝ;  k : Fin 3  ⊢ (e3 (x, y, t)).ofLp k = (e3 (x, y, 0) + t • EuclideanSpace.single 2 1).ofLp k -/ fin_cases k <;> simp [e3_e])
  --> t : Po ((gm v (R.ofLp 0)).prod ((gm v (R.ofLp 1)).prod (gm v (R.ofLp 2)))) (fun x => f (e3 x)) fun p => v / 2 * pd f 0 (e3 p) ^ 2 + (v / 2 * pd f 1 (e3 p) ^ 2 + v / 2 * pd f 2 (e3 p) ^ 2)
  have E (g : Space → ℝ) : ∫ x, g (e3 x) ∂(gm v (R 0)).prod ((gm v (R 1)).prod (gm v (R 2)))=∫ x, ga v R x*g x := by
    unfold gm
    --> ⊢ ∫ (x : ℝ × ℝ × ℝ), g (e3 x) ∂(volume.withDensity fun x => ENNReal.ofReal (g1 v (R.ofLp 0) x)).prod ((volume.withDensity fun x => ENNReal.ofReal (g1 v (R.ofLp 1) x)).prod (volume.withDensity fun x => ENNReal.ofReal (g1 v (R.ofLp 2) x))) = ∫ (x : Space), ga v R x * g x
    rw [prod_withDensity,prod_withDensity,integral_withDensity_eq_integral_toReal_smul,← e3_m.integral_comp']
    --> ⊢ ∫ (x : ℝ × ℝ × ℝ), (ENNReal.ofReal (g1 v (R.ofLp 0) x.1) * (ENNReal.ofReal (g1 v (R.ofLp 1) x.2.1) * ENNReal.ofReal (g1 v (R.ofLp 2) x.2.2))).toReal • g (e3 x) ∂volume.prod (volume.prod volume) = ∫ (x : ℝ × ℝ × ℝ), ga v R (e3 x) * g (e3 x) ∂volume
    · congr 1; ext x; /-> x : ℝ × ℝ × ℝ  ⊢ … = ga v R (e3 x) * g (e3 x) -/ simp [g1_nn,ga_p,Fin.prod_univ_three,e3_e,mul_assoc]
    --> ⊢ Measurable fun z => ENNReal.ofReal (g1 v (R.ofLp 0) z.1) * (ENNReal.ofReal (g1 v (R.ofLp 1) z.2.1) * ENNReal.ofReal (g1 v (R.ofLp 2) z.2.2))
    all_goals first | (unfold g1; fun_prop) | exact .of_forall fun _ => by finiteness
  rw [Po,(((b 0).i _).add (((b 1).i _).add ((b 2).i _))).e] at t
  simp only [integral_const_mul,E f,E (fun x => f x^2),fun k => E (fun x => pd f k x^2)] at t
  --> t : (∫ (x : Space), ga v R x * f x ^ 2) - (∫ (x : Space), ga v R x * f x) ^ 2 ≤ (v / 2 * ∫ (x : Space), ga v R x * pd f 0 x ^ 2) + ((v / 2 * ∫ (x : Space), ga v R x * pd f 1 x ^ 2) + v / 2 * ∫ (x : Space), ga v R x * pd f 2 x ^ 2)
  rw [Fin.sum_univ_three]; /-> ⊢ ∫ (x : Space), ga v R x * f x ^ 2 ≤ (∫ (x : Space), ga v R x * f x) ^ 2 + v / 2 * (((∫ (x : Space), ga v R x * pd f 0 x ^ 2) + ∫ (x : Space), ga v R x * pd f 1 x ^ 2) + ∫ (x : Space), ga v R x * pd f 2 x ^ 2) -/ linarith
lemma flow0 {H} [NormedAddCommGroup H] [InnerProductSpace ℝ H] [CompleteSpace H] (p : H) (A : ℝ → H) (c : Continuous fun z : ℝ × ℝ => inner ℝ (A z.1) (A z.2)) (L a : ℝ) : 2*a*∫ u in Set.Icc 0 L, inner ℝ p (A u) ≤ a^2*inner ℝ p p+∫ u in Set.Icc 0 L, ∫ w in Set.Icc 0 L, inner ℝ (A u) (A w) := by
  have C : Continuous A := continuous_iff_continuousAt.2 fun u => by
    --> u : ℝ  ⊢ ContinuousAt A u
    have : Continuous fun w => √(inner ℝ (A w) (A w)-2*inner ℝ (A w) (A u)+‖A u‖^2) := (((c.comp (continuous_id.prodMk continuous_id)).sub ((c.comp (Continuous.prodMk_left u)).const_mul 2)).add continuous_const).sqrt
    simp only [real_inner_self_eq_norm_sq,← norm_sub_sq_real,sqrt_sq (norm_nonneg _)] at this
    --> this : Continuous fun w => ‖A w - A u‖
    exact tendsto_iff_norm_sub_tendsto_zero.2 (this.tendsto' _ _ (by simp))
  have i : Integrable A (volume.restrict (.Icc 0 L)) := C.integrableOn_Icc
  simp only [integral_inner i]
  --> ⊢ 2 * a * inner ℝ p (∫ (x : ℝ) in Set.Icc 0 L, A x) ≤ a ^ 2 * inner ℝ p p + ∫ (u : ℝ) in Set.Icc 0 L, inner ℝ (A u) (∫ (x : ℝ) in Set.Icc 0 L, A x)
  simp only [real_inner_comm _ (A _),integral_inner i]
  --> ⊢ … ≤ a ^ 2 * inner ℝ p p + inner ℝ (∫ (x : ℝ) in Set.Icc 0 L, A x) (∫ (x : ℝ) in Set.Icc 0 L, A x)
  generalize (∫ u in Set.Icc 0 L, A u)=q
  --> q : H  ⊢ 2 * a * inner ℝ p q ≤ a ^ 2 * inner ℝ p p + inner ℝ q q
  have := real_inner_self_nonneg (x:=a • p-q)
  --> this : 0 ≤ inner ℝ (a • p - q) (a • p - q)
  simp only [inner_sub_left,inner_sub_right,real_inner_smul_left,real_inner_smul_right,real_inner_comm p q] at this; /-> this : 0 ≤ a * (a * inner ℝ p p) - a * inner ℝ p q - (a * inner ℝ p q - inner ℝ q q) -/ linarith
lemma l2 {α} [MeasureSpace α] {f : α → ℝ} (m : Measurable f) (i : Integrable fun x => f x*f x) : MemLp f 2 := (memLp_two_iff_integrable_sq m.aestronglyMeasurable).2 (by simpa only [pow_two] using i)
def toH {f : Space → ℝ} (h : ∀ k, MemLp (pd f k) 2) : PiLp 2 fun _ : Fin 3 => Lp ℝ 2 (volume : Measure Space) := .toLp 2 fun k => (h k).toLp
lemma toH_i {f g} (h k) : inner ℝ (@toH f h) (@toH g k)=∑ k, ∫ x, pd f k x*pd g k x := by
  rw [PiLp.inner_apply]; refine sum_congr rfl fun i _ => integral_congr_ae ?_
  --> i : Fin 3;  x✝ : i ∈ univ
  --> ⊢ (fun a => inner ℝ (↑↑((toH h).ofLp i) a) (↑↑((toH k).ofLp i) a)) =ᵐ[volume] fun x => pd f i x * pd g i x
  filter_upwards [(h i).coeFn_toLp,(k i).coeFn_toLp] with x a b
  --> x : Space;  a : ↑↑(MemLp.toLp (pd f i) ⋯) x = pd f i x;  b : ↑↑(MemLp.toLp (pd g i) ⋯) x = pd g i x
  --> ⊢ inner ℝ (↑↑((toH h).ofLp i) x) (↑↑((toH k).ofLp i) x) = pd f i x * pd g i x
  simp [toH,a,b,mul_comm]
lemma ftc {F f : ℝ → ℝ} (d : ∀ v, 0<v → HasDerivAt F (f v) v) (c : ∀ v, 0<v → ContinuousAt f v) {v L : ℝ} (p : 0<v) (l : 0 ≤ L) : HM (volume.restrict (.Icc 0 L)) (fun u => f (v+|u|)) (F (v+L)-F v) := by
  have C : Continuous fun u => f (v+|u|) := continuous_iff_continuousAt.2 fun u => (c _ (by positivity)).comp (f:=fun u => v+|u|) (by fun_prop)
  refine ⟨C.integrableOn_Icc,?_⟩
  --> ⊢ ∫ (x : ℝ) in Set.Icc 0 L, f (v + |x|) = F (v + L) - F v
  rw [integral_Icc_eq_integral_Ioc,← intervalIntegral.integral_of_le l,intervalIntegral.integral_eq_sub_of_hasDerivAt (f:=fun u => F (v+u)) _ (C.intervalIntegrable _ _),add_zero]
  --> ⊢ ∀ x ∈ Set.uIcc 0 L, HasDerivAt (fun u => F (v + u)) (f (v + |x|)) x
  rw [Set.uIcc_of_le l]; intro u ⟨h,_⟩; rw [abs_of_nonneg h]; /-> u : ℝ;  h : 0 ≤ u;  right✝ : u ≤ L  ⊢ HasDerivAt (fun u => F (v + u)) (f (v + u)) u -/ exact (d _ (by positivity)).comp_const_add v u
lemma lapI {v L : ℝ} (p : 0<v) (l : 0 ≤ L) (t) : HM (volume.restrict (.Icc 0 L)) (fun u => Lap (v+|u|) t) (4*(G v t-G (v+L) t)) :=
  ((ftc (fun v h => G_d h t) (fun v h => by unfold Lap G; fun_prop (disch:=positivity)) p l).mul (-4)).c (fun _ => by ring) (by ring)
lemma gI {v L : ℝ} (p : 0<v) (l : 0 ≤ L) (t) : HM (volume.restrict (.Icc 0 L)) (fun u => G (v+|u|) t) ((K v t-K (v+L) t)/π) :=
  ((ftc (fun v h => K_d h t) (fun v h => by unfold G; fun_prop (disch:=positivity)) p l).mul (-1/π)).c (fun _ => by field_simp) (by ring)
lemma mom {f : Space → ℝ} (h : Test f) {v L : ℝ} (p : 0<v) (l : 0 ≤ L) (R) : HM (volume.restrict (.Icc 0 L)) (fun u => ∑ k, ∫ x, dg (v+|u|) R k x*pd f k x) (4*((∫ x, ga v R x*f x)-∫ x, ga (v+L) R x*f x)) := by
  have e (v) : ∫ x, Lap v (ds x R)*f x=∑ k, ∫ x, dg v R k x*pd f k x := by
    have s (k) : ContDiff ℝ (⊤:ℕ∞) (dg v R k) := by unfold dg; /-> ⊢ ContDiff ℝ ↑⊤ fun x => -2 / v * (x.ofLp k - R.ofLp k) * ga v R x -/ fun_prop
    refine (((HM.all fun k => (h.d k).m (s k).continuous).sub (HM.all fun k => h.ibp (s k) k fun x => ((co_d x R k).const_mul (-2/v)).fun_mul (ga_d v R k x))).c (fun x => ?_) (by simp)).e
    --> x : Space
    --> ⊢ ∑ i, dg v R i x * pd f i x - ∑ i, (dg v R i x * pd f i x + (-2 / v * 1 * ga v R (x + 0 • EuclideanSpace.single i 1) + -2 / v * ((x + 0 • EuclideanSpace.single i 1).ofLp i - R.ofLp i) * dg v R i x) * f x) = Lap v (ds x R) * f x
    simp only [← lap_s,zero_smul,add_zero,Fin.sum_univ_three,dg,ga]; ring
  simp only [← e]
  --> ⊢ HM (volume.restrict (Set.Icc 0 L)) (fun u => ∫ (x : Space), Lap (v + |u|) (ds x R) * f x) …
  have := h.s.continuous
  --> this : Continuous f
  have c : Continuous fun z : ℝ × Space => Lap (v+|z.1|) (ds z.2 R)*f z.2 := by unfold Lap G ds; /-> ⊢ Continuous fun z => rexp ((-∑ k, (z.2.ofLp k - R.ofLp k) ^ 2) / (v + |z.1|)) / √(π * (v + |z.1|)) ^ 3 * (6 / (v + |z.1|) - (4 * ∑ k, (z.2.ofLp k - R.ofLp k) ^ 2) / (v + |z.1|) ^ 2) * f z.2 -/ fun_prop (disch:=intros; positivity)
  have i : Integrable (fun z : ℝ × Space => Lap (v+|z.1|) (ds z.2 R)*f z.2) ((volume.restrict (.Icc 0 L)).prod volume) := by
    rw [Measure.restrict_prod_eq_prod_univ]
    --> ⊢ Integrable … ((volume.prod volume).restrict (Set.Icc 0 L ×ˢ Set.univ))
    refine (c.continuousOn.integrableOn_compact ((isCompact_Icc (a:=0) (b:=L)).prod h.k)).of_forall_diff_eq_zero (measurableSet_Icc.prod .univ) fun z hz => ?_
    --> z : ℝ × Space;  hz : z ∈ Set.Icc 0 L ×ˢ Set.univ \ Set.Icc 0 L ×ˢ tsupport f
    --> ⊢ Lap (v + |z.1|) (ds z.2 R) * f z.2 = 0
    rw [image_eq_zero_of_notMem_tsupport (f:=f) fun a => hz.2 ⟨hz.1.1,a⟩,mul_zero]
  refine ⟨i.integral_prod_left,?_⟩
  --> ⊢ ∫ (x : ℝ) in Set.Icc 0 L, ∫ (x_1 : Space), Lap (v + |x|) (ds x_1 R) * f x_1 = 4 * …
  rw [integral_integral_swap i]; simp only [integral_mul_const,(lapI p l _).e]
  --> ⊢ ∫ (y : Space), 4 * (G v (ds y R) - G (v + L) (ds y R)) * f y = …
  exact ((((h.m (ga_c v R)).sub (h.m (ga_c (v+L) R))).mul 4).c (fun x => by unfold ga; ring) rfl).e
lemma mom0 {f : Space → ℝ} (h : Test f) (R) : Tendsto (fun v => ∫ x, ga v R x*f x) atTop (𝓝 0) := by
  refine squeeze_zero_norm' (a:=fun v => (∫ x, ‖f x‖)/√(π*v)^3) ((eventually_gt_atTop 0).mono fun v p => ?_) (tendsto_const_nhds.div_atTop ((tendsto_pow_atTop (by simp)).comp (tendsto_sqrt_atTop.comp (tendsto_id.const_mul_atTop pi_pos))))
  --> v : ℝ;  p : 0 < v  ⊢ ‖∫ (x : Space), ga v R x * f x‖ ≤ (∫ (x : Space), ‖f x‖) / √(π * v) ^ 3
  rw [← integral_div]; refine norm_integral_le_of_norm_le (h.i.i.norm.div_const _) (.of_forall fun x => ?_)
  --> x : Space  ⊢ ‖ga v R x * f x‖ ≤ ‖f x‖ / √(π * v) ^ 3
  rw [norm_mul,ga,norm_of_nonneg (G_nn ..),G,div_mul_eq_mul_div]; gcongr
  --> ⊢ rexp (-ds x R / v) * ‖f x‖ ≤ ‖f x‖
  exact mul_le_of_le_one_left (norm_nonneg _) (exp_le_one_iff.2 (div_nonpos_of_nonpos_of_nonneg (by simp [ds_nn]) p.le))
lemma dual {f : Space → ℝ} (h : Test f) {s : Finset ℕ} {v : ℕ → ℝ} (p : ∀ i ∈ s, 0<v i) (R : ℕ → Space) (c : ℕ → ℝ) {a : ℝ} (ha : 0<a) : 2*∑ i ∈ s, c i*∫ x, ga (v i) (R i) x*f x ≤ a*TT f+∑ i ∈ s, ∑ j ∈ s, c i*c j*(K (v i+v j) (ds (R i) (R j))/(4*π*a)) := by
  have q (u : ℝ) (i) (hi : i ∈ s) : 0<v i+|u| := by have := p i hi; /-> this : 0 < v i -/ positivity
  have m (u : ℝ) (k) := l2 (pd_c (gs_s R c) k).measurable ((gs_T (q u) (q u) R c c).1 k)
  --> m : ∀ (u : ℝ) (k : Fin 3), MemLp (pd (gs s (fun i => v i + |u|) R c) k) 2 volume
  have n (k) : MemLp (pd f k) 2 := (pd_c h.s k).memLp_of_hasCompactSupport (h.d k).k
  have e (u w) : inner ℝ (toH (m u)) (toH (m w))=∑ i ∈ s, ∑ j ∈ s, c i*c j*Lap (v i+v j+|u|+|w|) (ds (R i) (R j)) := by
    rw [toH_i,(gs_T (q u) (q w) R c c).2]; congr! 4; /-> x✝¹ : ℕ;  a✝¹ : x✝¹ ∈ s;  x✝ : ℕ;  a✝ : x✝ ∈ s  ⊢ v x✝¹ + |u| + (v x✝ + |w|) = v x✝¹ + v x✝ + |u| + |w| -/ ring
  have b (u) : inner ℝ (toH n) (toH (m u))=∑ i ∈ s, c i*∑ k, ∫ x, dg (v i+|u|) (R i) k x*pd f k x := by
    rw [real_inner_comm,toH_i]; simp only [mul_sum]; rw [sum_comm]; congr! 1 with k
    --> k : Fin 3;  a✝ : k ∈ univ
    --> ⊢ ∫ (x : Space), pd (gs s (fun i => v i + |u|) R c) k x * pd f k x = ∑ x ∈ s, c x * ∫ (x_1 : Space), dg (v x + |u|) (R x) k x_1 * pd f k x_1
    simp only [gs_d,sum_mul,mul_assoc]
    --> ⊢ ∫ (x : Space), ∑ x_1 ∈ s, c x_1 * (dg (v x_1 + |u|) (R x_1) k x * pd f k x) = …
    exact (HM.sum s fun i _ => ((h.d k).m (by unfold dg; fun_prop)).mul _).e
  have t (L) (l : 0 ≤ L) : 2*(4*a)*∑ i ∈ s, c i*(4*((∫ x, ga (v i) (R i) x*f x)-∫ x, ga (v i+L) (R i) x*f x)) ≤ (4*a)^2*TT f+∑ i ∈ s, ∑ j ∈ s, c i*c j*4/π*(K (v i+v j) (ds (R i) (R j))-2*K (v i+v j+L) (ds (R i) (R j))+K (v i+v j+(L+L)) (ds (R i) (R j))) := by
    have := flow0 (toH n) (fun u => toH (m u)) (by
      --> ⊢ Continuous fun z => inner ℝ (toH ⋯) (toH ⋯)
      simp only [e]; refine continuous_finset_sum _ fun i hi => continuous_finset_sum _ fun j hj => ?_
      --> i : ℕ;  hi : i ∈ s;  j : ℕ;  hj : j ∈ s
      --> ⊢ Continuous fun z => c i * c j * Lap (v i + v j + |z.1| + |z.2|) (ds (R i) (R j))
      have := p i hi; have := p j hj; unfold Lap G; fun_prop (disch:=intros; positivity)) L (4*a)
    --> this : 2 * (4 * a) * ∫ (u : ℝ) in Set.Icc 0 L, inner ℝ (toH n) (toH ⋯) ≤ (4 * a) ^ 2 * inner ℝ (toH n) (toH n) + ∫ (u : ℝ) (w : ℝ) in Set.Icc 0 L, inner ℝ (toH ⋯) (toH ⋯)
    have E (u : ℝ) := (HM.sum s fun i hi => HM.sum s fun j hj => (lapI (v:=v i+v j+|u|) (by linarith [p i hi,q u j hj]) l (ds (R i) (R j))).mul (c i*c j)).e
    --> E : ∀ (u : ℝ), ∫ (x : ℝ) in Set.Icc 0 L, ∑ i ∈ s, ∑ i_1 ∈ s, c i * c i_1 * Lap (v i + v i_1 + |u| + |x|) (ds (R i) (R i_1)) = ∑ i ∈ s, ∑ i_1 ∈ s, c i * c i_1 * (4 * (G (v i + v i_1 + |u|) (ds (R i) (R i_1)) - G (v i + v i_1 + |u| + L) (ds (R i) (R i_1))))
    simp only [e,b,E] at this
    --> this : 2 * (4 * a) * ∫ (u : ℝ) in Set.Icc 0 L, ∑ i ∈ s, c i * ∑ k, ∫ (x : Space), dg (v i + |u|) (R i) k x * pd f k x ≤ … + ∫ (u : ℝ) in Set.Icc 0 L, ∑ i ∈ s, ∑ i_1 ∈ s, c i * c i_1 * (4 * (G (v i + v i_1 + |u|) (ds (R i) (R i_1)) - G (v i + v i_1 + |u| + L) (ds (R i) (R i_1))))
    rw [(HM.sum s fun i hi => (mom h (p i hi) l (R i)).mul (c i)).e] at this
    --> this : 2 * (4 * a) * ∑ i ∈ s, c i * (4 * ((∫ (x : Space), ga (v i) (R i) x * f x) - ∫ (x : Space), ga (v i + L) (R i) x * f x)) ≤ …
    refine this.trans_eq ?_; congr 1
    --> ⊢ (4 * a) ^ 2 * inner ℝ (toH n) (toH n) = (4 * a) ^ 2 * TT f
    · simp only [toH_i,TT,pow_two]
    --> ⊢ ∫ (u : ℝ) in Set.Icc 0 L, ∑ i ∈ s, ∑ i_1 ∈ s, c i * c i_1 * (4 * (G (v i + v i_1 + |u|) (ds (R i) (R i_1)) - G (v i + v i_1 + |u| + L) (ds (R i) (R i_1)))) = …
    refine (HM.sum s fun i hi => HM.sum s fun j hj => ?_).e
    --> i : ℕ;  hi : i ∈ s;  j : ℕ;  hj : j ∈ s
    --> ⊢ HM (volume.restrict (Set.Icc 0 L)) (fun u => c i * c j * (4 * (G (v i + v j + |u|) (ds (R i) (R j)) - G (v i + v j + |u| + L) (ds (R i) (R j))))) (c i * c j * 4 / π * …)
    have P := add_pos (p i hi) (p j hj)
    --> P : 0 < v i + v j
    exact (((gI P l (ds (R i) (R j))).sub (gI (add_pos_of_pos_of_nonneg P l) l (ds (R i) (R j)))).mul (c i*c j*4)).c (fun u => by ring_nf) (by ring_nf)
  have := le_of_tendsto_of_tendsto ((tendsto_finset_sum s fun i _ => ((((mom0 h (R i)).comp (tendsto_atTop_add_const_left _ (v i) tendsto_id)).const_sub (∫ x, ga (v i) (R i) x*f x)).const_mul 4).const_mul (c i)).const_mul (2*(4*a))) ((tendsto_finset_sum s fun i _ => tendsto_finset_sum s fun j _ => ((((K_lim' (v i+v j) (ds (R i) (R j))).const_mul 2).const_sub (K (v i+v j) (ds (R i) (R j)))).add ((K_lim' (v i+v j) (ds (R i) (R j))).comp (tendsto_id.atTop_add_atTop tendsto_id))).const_mul (c i*c j*4/π)).const_add ((4*a)^2*TT f)) ((eventually_ge_atTop 0).mono t)
  --> this : 2 * (4 * a) * ∑ c_1 ∈ s, c c_1 * (4 * ((∫ (x : Space), ga (v c_1) (R c_1) x * f x) - 0)) ≤ (4 * a) ^ 2 * TT f + ∑ c_1 ∈ s, ∑ c_2 ∈ s, c c_1 * c c_2 * 4 / π * (K (v c_1 + v c_2) (ds (R c_1) (R c_2)) - 2 * 0 + 0)
  refine le_of_mul_le_mul_left (a:=16*a) (le_trans (le_of_eq ?_) (this.trans_eq ?_)) (by positivity)
  --> ⊢ 16 * a * (2 * …) = 2 * (4 * a) * ∑ c_1 ∈ s, c c_1 * (4 * ((∫ (x : Space), ga (v c_1) (R c_1) x * f x) - 0))
  · simp only [mul_sum]; congr! 1; /-> x✝ : ℕ;  a✝ : x✝ ∈ s  ⊢ 16 * a * (2 * (c x✝ * ∫ (x : Space), ga (v x✝) (R x✝) x * f x)) = 2 * (4 * a) * (c x✝ * (4 * ((∫ (x : Space), ga (v x✝) (R x✝) x * f x) - 0))) -/ ring
  --> ⊢ (4 * a) ^ 2 * TT f + ∑ c_1 ∈ s, ∑ c_2 ∈ s, c c_1 * c c_2 * 4 / π * (K (v c_1 + v c_2) (ds (R c_1) (R c_2)) - 2 * 0 + 0) = 16 * a * (a * TT f + …)
  · rw [mul_add]; congr 1
    --> ⊢ (4 * a) ^ 2 * TT f = 16 * a * (a * TT f)
    · ring
    --> ⊢ … = 16 * a * …
    simp only [mul_sum]; congr! 2; field_simp; /-> x✝¹ : ℕ;  a✝¹ : x✝¹ ∈ s;  x✝ : ℕ;  a✝ : x✝ ∈ s  ⊢ c x✝¹ * c x✝ * 4 ^ 2 * (K (v x✝¹ + v x✝) (ds (R x✝¹) (R x✝)) - 2 * 0 + 0) = c x✝¹ * c x✝ * K (v x✝¹ + v x✝) (ds (R x✝¹) (R x✝)) * 16 -/ ring
lemma hoef {t : ℝ} (p : 0≤ t) (q : 0≤1-t) (a b : ℝ) : (1-t)*exp a+t*exp b ≤ exp ((1-t)*a+t*b+(a-b)^2/8) := by
  let m : Measure Bool := ENNReal.ofReal (1-t) • .dirac true+ENNReal.ofReal t • .dirac false
  have : IsProbabilityMeasure m := ⟨by simp [m,← ENNReal.ofReal_add q p]⟩
  have e (f : Bool → ℝ) : ∫ x, f x ∂m=(1-t)*f true+t*f false := by
    rw [integral_fintype .of_finite]; /-> ⊢ ∑ x, m.real {x} • f x = (1 - t) * f true + t * f false -/ simp [m,Measure.real,ENNReal.toReal_ofReal p,ENNReal.toReal_ofReal q]
  have h := (ProbabilityTheory.hasSubgaussianMGF_of_mem_Icc (μ:=m) (X:=fun x => cond x a b) (a:=min a b) (b:=max a b) .of_discrete (.of_forall fun x => by cases x <;> simp)).mgf_le 1
  --> h : ProbabilityTheory.mgf (fun ω => (bif ω then a else b) - ∫ (x : Bool), bif x then a else b ∂m) m 1 ≤ rexp (↑((‖max a b - min a b‖₊ / 2) ^ 2) * 1 ^ 2 / 2)
  simp [ProbabilityTheory.mgf,e,max_sub_min_eq_abs,div_pow] at h
  --> h : (1 - t) * rexp (a - ((1 - t) * a + t * b)) + t * rexp (b - ((1 - t) * a + t * b)) ≤ rexp ((b - a) ^ 2 / 2 ^ 2 / 2)
  simp only [exp_sub,← mul_div_assoc,← add_div] at h
  --> h : ((1 - t) * rexp a + t * rexp b) / rexp ((1 - t) * a + t * b) ≤ rexp ((b - a) ^ 2 / 2 ^ 2 / 2)
  rw [div_le_iff₀ (exp_pos _),← exp_add] at h
  --> h : (1 - t) * rexp a + t * rexp b ≤ rexp ((b - a) ^ 2 / 2 ^ 2 / 2 + ((1 - t) * a + t * b))
  exact h.trans_eq (by congr 1; /-> ⊢ (b - a) ^ 2 / 2 ^ 2 / 2 + ((1 - t) * a + t * b) = (1 - t) * a + t * b + (a - b) ^ 2 / 8 -/ ring)
def lin (a : ℕ) (t : ℝ) (f : ℕ → ℝ) := (1-t)*f a+t*f (a+1)
section
variable (a : ℕ) (t c : ℝ) (f g : ℕ → ℝ)
lemma lin1 : lin a t (fun _ => c)=c := by unfold lin; /-> ⊢ (1 - t) * (fun x => c) a + t * (fun x => c) (a + 1) = c -/ ring
lemma lin2 : lin a t (fun i => f i+g i)=lin a t f+lin a t g := by unfold lin; /-> ⊢ (1 - t) * (fun i => f i + g i) a + t * (fun i => f i + g i) (a + 1) = (1 - t) * f a + t * f (a + 1) + ((1 - t) * g a + t * g (a + 1)) -/ ring
lemma lin3 : lin a t (fun i => f i-g i)=lin a t f-lin a t g := by unfold lin; /-> ⊢ (1 - t) * (fun i => f i - g i) a + t * (fun i => f i - g i) (a + 1) = (1 - t) * f a + t * f (a + 1) - ((1 - t) * g a + t * g (a + 1)) -/ ring
lemma lin4 : lin a t (fun i => c*f i)=c*lin a t f := by unfold lin; /-> ⊢ (1 - t) * (fun i => c * f i) a + t * (fun i => c * f i) (a + 1) = c * ((1 - t) * f a + t * f (a + 1)) -/ ring
lemma lin5 : lin a t (fun i => f i*c)=lin a t f*c := by unfold lin; /-> ⊢ (1 - t) * (fun i => f i * c) a + t * (fun i => f i * c) (a + 1) = ((1 - t) * f a + t * f (a + 1)) * c -/ ring
lemma lin6 : lin a t (fun i => f i/c)=lin a t f/c := by unfold lin; /-> ⊢ (1 - t) * (fun i => f i / c) a + t * (fun i => f i / c) (a + 1) = ((1 - t) * f a + t * f (a + 1)) / c -/ ring
lemma lin7 (s : Finset ℕ) (f : ℕ → ℕ → ℝ) : lin a t (fun i => ∑ j ∈ s, f i j)=∑ j ∈ s, lin a t (f · j) := by simp [lin,mul_sum,sum_add_distrib]
end
section
open Numerics
structure Ax (l : (ℕ → ℝ) → ℝ) (h : ℝ) (y : ℕ → ℝ) (x : ℝ) : Prop where
  a : x^2 ≤ l fun a => y a^2
  b : l (fun a => y a^2)-h^2/4 ≤ x^2
  c (u) : 0 ≤ l fun a => gl u h (y a)
  d (u) : 0< u → l (fun a => gl u h (y a)) ≤ exp (-x^2/u)
  e (u) : 0< u → exp (-x^2/u) ≤ l fun a => gu u h (y a)
lemma ax {a t h x} {y : ℕ → ℝ} (p : 0≤ t) (q : 0≤1-t) (H : 0< h) (e : y (a+1)=y a+h) (f : x=y a+t*h) : Ax (lin a t) h y x := by
  have A : x^2 ≤ lin a t fun a => y a^2 := by simp only [lin,e,f]; /-> ⊢ (y a + t * h) ^ 2 ≤ (1 - t) * y a ^ 2 + t * (y a + h) ^ 2 -/ nlinarith [mul_nonneg (mul_nonneg p q) (sq_nonneg h)]
  have B : lin a t (fun a => y a^2)-h^2/4 ≤ x^2 := by simp only [lin,e,f]; /-> ⊢ (1 - t) * y a ^ 2 + t * (y a + h) ^ 2 - h ^ 2 / 4 ≤ (y a + t * h) ^ 2 -/ nlinarith [sq_nonneg (h*(t-1/2))]
  refine ⟨A,B,fun u => by unfold lin gl; positivity,fun u U => ?_,fun u U => ?_⟩
  --> u : ℝ;  U : 0 < u  ⊢ (lin a t fun a => gl u h (y a)) ≤ rexp (-x ^ 2 / u)
  · let d := -y a^2/u- -y (a+1)^2/u
    have k (z w : ℝ) (E : d=h*w/u) (l : |w| ≤ 2*|z|+h) : gl u h z ≤ exp (-z^2/u-d^2/8) := by
      unfold gl; rw [← sq_abs d,E,abs_div,abs_mul,abs_of_pos H,abs_of_pos U]; /-> ⊢ rexp (-z ^ 2 / u - (h * (2 * |z| + h) / u) ^ 2 / 8) ≤ rexp (-z ^ 2 / u - (h * |w| / u) ^ 2 / 8) -/ gcongr
    have k1 := k (y a) (2*y a+h) (by simp only [d,e]; ring) (by grind)
    --> k1 : gl u h (y a) ≤ rexp (-y a ^ 2 / u - d ^ 2 / 8)
    have k2 := k (y (a+1)) (2*y (a+1)-h) (by simp only [d,e]; ring) (by grind)
    --> k2 : gl u h (y (a + 1)) ≤ rexp (-y (a + 1) ^ 2 / u - d ^ 2 / 8)
    refine (add_le_add (mul_le_mul_of_nonneg_left k1 q) (mul_le_mul_of_nonneg_left k2 p)).trans ((hoef p q _ _).trans (exp_le_exp.2 (le_trans (le_of_eq ?_) (div_le_div_of_nonneg_right (neg_le_neg A) U.le))))
    --> ⊢ (1 - t) * (-y a ^ 2 / u - d ^ 2 / 8) + t * (-y (a + 1) ^ 2 / u - d ^ 2 / 8) + (-y a ^ 2 / u - d ^ 2 / 8 - (-y (a + 1) ^ 2 / u - d ^ 2 / 8)) ^ 2 / 8 = (-lin a t fun a => y a ^ 2) / u
    simp only [lin,d]; /-> ⊢ (1 - t) * (-y a ^ 2 / u - (-y a ^ 2 / u - -y (a + 1) ^ 2 / u) ^ 2 / 8) + t * (-y (a + 1) ^ 2 / u - (-y a ^ 2 / u - -y (a + 1) ^ 2 / u) ^ 2 / 8) + (-y a ^ 2 / u - (-y a ^ 2 / u - -y (a + 1) ^ 2 / u) ^ 2 / 8 - (-y (a + 1) ^ 2 / u - (-y a ^ 2 / u - -y (a + 1) ^ 2 / u) ^ 2 / 8)) ^ 2 / 8 = -((1 - t) * y a ^ 2 + t * y (a + 1) ^ 2) / u -/ ring
  --> u : ℝ;  U : 0 < u  ⊢ rexp (-x ^ 2 / u) ≤ lin a t fun a => gu u h (y a)
  · refine le_trans (exp_le_exp.2 ((div_le_div_of_nonneg_right (neg_le_neg B) U.le).trans_eq ?_)) (convexOn_exp.2 trivial trivial q p (by ring))
    --> ⊢ -((lin a t fun a => y a ^ 2) - h ^ 2 / 4) / u = (1 - t) • ((h ^ 2 / 4 - y a ^ 2) / u) + t • ((h ^ 2 / 4 - y (a + 1) ^ 2) / u)
    simp only [lin,smul_eq_mul]; /-> ⊢ -((1 - t) * y a ^ 2 + t * y (a + 1) ^ 2 - h ^ 2 / 4) / u = (1 - t) * ((h ^ 2 / 4 - y a ^ 2) / u) + t * ((h ^ 2 / 4 - y (a + 1) ^ 2) / u) -/ ring
lemma axis {i k x} (p : 0< sz i) (q : 0< sub i) (h : lo i k ≤ x ∧ x< lo i k+sz i) : ∃ a t, (∀ f c, (∀ b< sub i+1, f b ≤ c) → lin a t f ≤ c) ∧ ∀ r, Ax (lin a t) (step i) (fun b => node i k b-r) (x-r) := by
  have H : 0< step i := by unfold step; /-> ⊢ 0 < sz i / ↑(sub i) -/ positivity
  let z := (x-lo i k)/step i
  have z0 : 0≤ z := div_nonneg (by linarith) H.le
  have z1 : ⌊z⌋₊< sub i := (Nat.floor_lt z0).2 ((div_lt_iff₀ H).2 (by rw [step,mul_div_cancel₀ _ (by positivity)]; /-> ⊢ x - lo i k < sz i -/ linarith))
  have a := sub_nonneg.2 (Nat.floor_le z0)
  --> a : 0 ≤ z - ↑⌊z⌋₊
  have b : 0≤1-(z-⌊z⌋₊) := by linarith [Nat.lt_floor_add_one z]
  refine ⟨⌊z⌋₊,z-⌊z⌋₊,fun f c l => ?_,fun r => ax a b H (by simp [node]; ring) ?_⟩
  --> f : ℕ → ℝ;  c : ℝ;  l : ∀ b < sub i + 1, f b ≤ c  ⊢ lin ⌊z⌋₊ (z - ↑⌊z⌋₊) f ≤ c
  · unfold lin; /-> ⊢ (1 - (z - ↑⌊z⌋₊)) * f ⌊z⌋₊ + (z - ↑⌊z⌋₊) * f (⌊z⌋₊ + 1) ≤ c -/ nlinarith [l ⌊z⌋₊ (by omega),l (⌊z⌋₊+1) (by omega)]
  --> r : ℝ  ⊢ x - r = node i k ⌊z⌋₊ - r + (z - ↑⌊z⌋₊) * step i
  · have : z*step i=x-lo i k := div_mul_cancel₀ _ H.ne'
    simp only [node]; /-> ⊢ x - r = lo i k + ↑⌊z⌋₊ * step i - r + (z - ↑⌊z⌋₊) * step i -/ linarith
lemma r0p : 0< r0 := by norm_num [r0]
lemma Zp (j) : 0≤Z j := by unfold Z; /-> ⊢ 0 ≤ ↑(if j = 0 then 4 else if j = 1 then 3 else 1) -/ positivity
lemma cap_ge (r z : ℝ) : (3*max r r0^2-z)/(2*max r r0^3) ≤ cap z := by
  have l := le_max_right r r0
  --> l : r0 ≤ max r r0
  generalize max r r0=p at *
  --> p : ℝ;  l : r0 ≤ p  ⊢ (3 * p ^ 2 - z) / (2 * p ^ 3) ≤ cap z
  have o := r0p
  --> o : 0 < r0
  have P := o.trans_le l
  --> P : 0 < p
  have k (m : ℝ) (M : 0< m) (h : 0≤(m^2-z)*(p^3-m^3)) : (3*p^2-z)/(2*p^3) ≤ (3*m^2-z)/(2*m^3) := by
    rw [div_le_div_iff₀ (by positivity) (by positivity)]
    --> ⊢ (3 * p ^ 2 - z) * (2 * m ^ 3) ≤ (3 * m ^ 2 - z) * (2 * p ^ 3)
    have : 0≤ m^2*(p-m)^2*(2*p+m) := by positivity
    linarith
  refine k _ (by positivity) ?_
  --> ⊢ 0 ≤ (√(max z (r0 ^ 2)) ^ 2 - z) * (p ^ 3 - √(max z (r0 ^ 2)) ^ 3)
  rcases le_total z (r0^2) with h|h
  --> h : z ≤ r0 ^ 2
  · rw [max_eq_right h,sqrt_sq o.le]; /-> ⊢ 0 ≤ (r0 ^ 2 - z) * (p ^ 3 - r0 ^ 3) -/ exact mul_nonneg (by linarith) (sub_nonneg.2 (by gcongr))
  --> h : r0 ^ 2 ≤ z
  · rw [sq_sqrt (by positivity),max_eq_left h]; /-> ⊢ 0 ≤ (z - z) * (p ^ 3 - √z ^ 3) -/ simp
lemma boys_nn (n t) : 0≤ boys n t := intervalIntegral.integral_nonneg zero_le_one fun u ⟨h,_⟩ => by positivity
lemma K_tan (u c t : ℝ) : K u c+2/√(π*u)*boys 1 (c/u)/u*(c-t) ≤ K u t := by
  have (a b : ℝ) : boys 0 a+(a-b)*boys 1 a ≤ boys 0 b := by
    unfold boys
    rw [← intervalIntegral.integral_const_mul,← intervalIntegral.integral_add]
    refine intervalIntegral.integral_mono zero_le_one ?_ ?_ fun s => (by
      --> s : ℝ
      --> ⊢ s ^ (2 * 0) * rexp (-a * s ^ 2) + (a - b) * (s ^ (2 * 1) * rexp (-a * s ^ 2)) ≤ s ^ (2 * 0) * rexp (-b * s ^ 2)
      have := mul_le_mul_of_nonneg_left (add_one_le_exp (-b*s^2- -a*s^2)) (exp_pos (-a*s^2)).le
      --> this : rexp (-a * s ^ 2) * (-b * s ^ 2 - -a * s ^ 2 + 1) ≤ rexp (-a * s ^ 2) * rexp (-b * s ^ 2 - -a * s ^ 2)
      rw [← exp_add,add_sub_cancel] at this; simp only [mul_zero,mul_one,pow_zero,neg_mul] at this ⊢; /-> this : rexp (-(a * s ^ 2)) * (-(b * s ^ 2) - -(a * s ^ 2) + 1) ≤ rexp (-(b * s ^ 2))  ⊢ 1 * rexp (-(a * s ^ 2)) + (a - b) * (s ^ 2 * rexp (-(a * s ^ 2))) ≤ 1 * rexp (-(b * s ^ 2)) -/ linarith)
    --> ⊢ IntervalIntegrable (fun x => …) volume 0 1
    all_goals exact Continuous.intervalIntegrable (by fun_prop) _ _
  exact le_trans (le_of_eq (by unfold K; ring)) (mul_le_mul_of_nonneg_left (this (c/u) (t/u)) (by positivity : 0≤2/√(π*u)))
def sp (f : ℕ → ℝ) : Space := .toLp 2 fun k => f k
lemma ds_sp (f g) : ds (sp f) (sp g)=∑ k ∈ range 3, (f k-g k)^2 := by rw [sum_range]; rfl
lemma ds3 (x f) : ds x (sp f)=(x 0-f 0)^2+(x 1-f 1)^2+(x 2-f 2)^2 := Fin.sum_univ_three _
def PW (x : Space) := (∃ s>0, ∑ j ∈ range 5, Z j*(1/max ‖x-sp (RN j)‖ r0)+mu-∑ j ∈ range N, A j*exp (-ds x (sp (R j))/v j) ≤ ∑ j ∈ range Q, q j*K (s+bv j) (ds x (sp (bR j)))-K (s+s) 0/2) ∧ ∑ j ∈ range N, A j*v j*exp (-ds x (sp (R j))/v j) ≤ eta
lemma sub_sum {n m : ℕ} {J : ℕ → ℕ} (a : ∀ j< m, J j< n) (b : ∀ j< m-1, J j<J (j+1)) (f : ℕ → ℝ) (p : ∀ j< n, 0≤ f j) : ∑ j ∈ range m, f (J j) ≤ ∑ j ∈ range n, f j := by
  have k (i j : ℕ) (h : i< j) : j< m → J i<J j := by
    induction j,h using Nat.le_induction with
    --> ⊢ i.succ < m → J i < J i.succ
    | base => exact fun _ => b _ (by omega)
    --> hmn✝ : i.succ ≤ j;  I : j < m → J i < J j  ⊢ j + 1 < m → J i < J (j + 1)
    | succ j _ I => exact fun _ => (I (by omega)).trans (b _ (by omega))
  rw [← sum_image (f:=f) (g:=J) fun i hi j hj e => by have := k i j; have := k j i; simp at hi hj; /-> i j : ℕ;  e : J i = J j;  this✝ : i < j → j < m → J i < J j;  this : j < i → i < m → J j < J i;  hi : i < m;  hj : j < m  ⊢ i = j -/ omega]
  --> ⊢ ∑ x ∈ image J (range m), f x ≤ ∑ j ∈ range n, f j
  exact sum_le_sum_of_subset_of_nonneg (by simpa [image_subset_iff] using a) fun j h _ => p j (mem_range.1 h)
lemma srl {n} {f g : ℕ → ℝ} (h : ∀ j< n, f j≤ g j) : ∑ j ∈ range n, f j ≤ ∑ j ∈ range n, g j := sum_le_sum fun j k => h j (mem_range.1 k)
lemma leaf_ok (H : Facts) {i} {x : Space} (X : ∀ k : Fin 3, lo i k≤ x k ∧ x k< lo i k+sz i) (p1 : 0< sz i) (p2 : 0< sub i) (p3 : 0< sm i) (j1 : ∀ j< cnt i, li (off i+j)<N) (j2 : ∀ j< cnt i-1, li (off i+j)< li (off i+(j+1))) (l : leaf i=1) : PW x := by
  have hv := H.1; have hq := H.2.1
  --> hv : ∀ j < N, 0 < v j ∧ 0 < A j ∧ ∀ k < 3, |R j k| ≤ 24;  hq : ∀ j < Q, 0 < bv j ∧ 0 ≤ q j
  obtain ⟨a,s,m0,x0⟩ := axis (k:=0) p1 p2 (X 0)
  --> a : ℕ;  s : ℝ;  m0 : ∀ (f : ℕ → ℝ) (c : ℝ), (∀ b < sub i + 1, f b ≤ c) → lin a s f ≤ c
  --> x0 : ∀ (r : ℝ), Ax (lin a s) (step i) (fun b => node i 0 b - r) (x.ofLp 0 - r)
  obtain ⟨b,t,m1,x1⟩ := axis (k:=1) p1 p2 (X 1)
  --> b : ℕ;  t : ℝ;  m1 : ∀ (f : ℕ → ℝ) (c : ℝ), (∀ b < sub i + 1, f b ≤ c) → lin b t f ≤ c
  --> x1 : ∀ (r : ℝ), Ax (lin b t) (step i) (fun b => node i 1 b - r) (x.ofLp 1 - r)
  obtain ⟨c,u,m2,x2⟩ := axis (k:=2) p1 p2 (X 2)
  --> c : ℕ;  u : ℝ;  m2 : ∀ (f : ℕ → ℝ) (c_1 : ℝ), (∀ b < sub i + 1, f b ≤ c_1) → lin c u f ≤ c_1
  --> x2 : ∀ (r : ℝ), Ax (lin c u) (step i) (fun b => node i 2 b - r) (x.ofLp 2 - r)
  simp only [leaf,ite_eq_left_iff,zero_ne_one,imp_false,not_not] at l
  have ee (c : ℝ) (j) : c*exp (-ds x (sp (R j))/v j)=c*exp (-(x 0-R j 0)^2/v j)*exp (-(x 1-R j 1)^2/v j)*exp (-(x 2-R j 2)^2/v j) := by simp only [ds3,neg_add,add_div,exp_add,mul_assoc]
  constructor
  --> ⊢ ∃ s > 0, ∑ j ∈ range 5, Z j * (1 / max ‖x - sp (RN j)‖ r0) + mu - ∑ j ∈ range N, A j * rexp (-ds x (sp (R j)) / v j) ≤ ∑ j ∈ range Q, q j * K (s + bv j) (ds x (sp (bR j))) - K (s + s) 0 / 2
  · have L := m0 _ _ fun a ha => m1 _ _ fun b hb => m2 _ _ fun c hc => le_trans (sub_le_sub_right (add_le_add (srl fun j _ => mul_le_mul_of_nonneg_left (cap_ge ‖x-sp (RN j)‖ _) (Zp j)) le_rfl) _) (l a ha b hb c hc).1
    simp only [lin1,lin2,lin3,lin4,lin5,lin6,lin7] at L
    have L2 := le_trans (sub_le_sub (add_le_add (srl (f:=fun j => Z j*(1/max ‖x-sp (RN j)‖ r0)) fun j _ => by
      --> j : ℕ;  x✝ : j < 5
      --> ⊢ Z j * (1 / max ‖x - sp (RN j)‖ r0) ≤ Z j * ((3 * max ‖x - sp (RN j)‖ r0 ^ 2 - ((lin a s fun i_1 => (node i 0 i_1 - RN j 0) ^ 2) - step i ^ 2 / 4 + ((lin b t fun i_1 => (node i 1 i_1 - RN j 1) ^ 2) - step i ^ 2 / 4) + ((lin c u fun i_1 => (node i 2 i_1 - RN j 2) ^ 2) - step i ^ 2 / 4))) / (2 * max ‖x - sp (RN j)‖ r0 ^ 3))
      refine mul_le_mul_of_nonneg_left ?_ (Zp j)
      --> ⊢ 1 / max ‖x - sp (RN j)‖ r0 ≤ … / (2 * max ‖x - sp (RN j)‖ r0 ^ 3)
      have := r0p
      --> this : 0 < r0
      have e : ds x (sp (RN j)) ≤ max ‖x-sp (RN j)‖ r0^2 := by rw [ds_eq]; gcongr; /-> ⊢ ‖x - sp (RN j)‖ ≤ max ‖x - sp (RN j)‖ r0 -/ simp
      rw [le_div_iff₀ (by positivity)]
      --> ⊢ 1 / max ‖x - sp (RN j)‖ r0 * (2 * max ‖x - sp (RN j)‖ r0 ^ 3) ≤ 3 * max ‖x - sp (RN j)‖ r0 ^ 2 - …
      refine le_trans (b:=2*max ‖x-sp (RN j)‖ r0^2) (le_of_eq (by field_simp)) ?_
      --> ⊢ 2 * max ‖x - sp (RN j)‖ r0 ^ 2 ≤ …
      linarith only [e,ds3 x (RN j),(x0 (RN j 0)).b,(x1 (RN j 1)).b,(x2 (RN j 2)).b]) (show ∑ j ∈ range Q, (q j*(K (sm i+bv j) (tc i j)+2/√(π*(sm i+bv j))*boys 1 (tc i j/(sm i+bv j))/(sm i+bv j)*tc i j)-q j*K (sm i+bv j) (ds x (sp (bR j)))) ≤ _ from ?tg)) (srl (g:=fun j => A (li (off i+j))*exp (-ds x (sp (R (li (off i+j))))/v (li (off i+j)))) fun j hj => by
      --> j : ℕ;  hj : j < cnt i
      --> ⊢ (((A (li (off i + j)) * lin a s fun i_1 => gl (v (li (off i + j))) (step i) (node i 0 i_1 - R (li (off i + j)) 0)) * lin b t fun i_1 => gl (v (li (off i + j))) (step i) (node i 1 i_1 - R (li (off i + j)) 1)) * lin c u fun i_1 => gl (v (li (off i + j))) (step i) (node i 2 i_1 - R (li (off i + j)) 2)) ≤ A (li (off i + j)) * rexp (-ds x (sp (R (li (off i + j)))) / v (li (off i + j)))
      obtain ⟨V,P,_⟩ := hv _ (j1 j hj)
      --> V : 0 < v (li (off i + j));  P : 0 < A (li (off i + j))
      --> right✝ : ∀ k < 3, |R (li (off i + j)) k| ≤ 24
      rw [ee]
      --> ⊢ … ≤ A (li (off i + j)) * rexp (-(x.ofLp 0 - R (li (off i + j)) 0) ^ 2 / v (li (off i + j))) * rexp (-(x.ofLp 1 - R (li (off i + j)) 1) ^ 2 / v (li (off i + j))) * rexp (-(x.ofLp 2 - R (li (off i + j)) 2) ^ 2 / v (li (off i + j)))
      exact mul_le_mul (mul_le_mul (mul_le_mul_of_nonneg_left ((x0 _).d _ V) P.le) ((x1 _).d _ V) ((x1 _).c _) (by positivity)) ((x2 _).d _ V) ((x2 _).c _) (by positivity))) L
    case tg =>
      simp only [← sum_add_distrib]; refine srl fun j hj => ?_
      --> j : ℕ;  hj : j < Q  ⊢ (long)
      obtain ⟨V,P⟩ := hq j hj
      --> V : 0 < bv j;  P : 0 ≤ q j  ⊢ (long)
      have := boys_nn 1 (tc i j/(sm i+bv j))
      --> this : 0 ≤ boys 1 (tc i j / (sm i + bv j))  ⊢ (long)
      have e := add_le_add (add_le_add (x0 (bR j 0)).a (x1 (bR j 1)).a) (x2 (bR j 2)).a
      --> e : (x.ofLp 0 - bR j 0) ^ 2 + (x.ofLp 1 - bR j 1) ^ 2 + (x.ofLp 2 - bR j 2) ^ 2 ≤ ((lin a s fun a => (node i 0 a - bR j 0) ^ 2) + lin b t fun a => (node i 1 a - bR j 1) ^ 2) + lin c u fun a => (node i 2 a - bR j 2) ^ 2
      --> ⊢ (long)
      rw [← ds3] at e
      --> e : ds x (sp (bR j)) ≤ …  ⊢ (long)
      linear_combination q j*K_tan (sm i+bv j) (tc i j) (ds x (sp (bR j)))+(q j*(2/√(π*(sm i+bv j))*boys 1 (tc i j/(sm i+bv j))/(sm i+bv j)))*e
    rw [sum_sub_distrib] at L2
    have := sub_sum j1 j2 (fun j => A j*exp (-ds x (sp (R j))/v j)) fun j h => (mul_pos (hv j h).2.1 (exp_pos _)).le
    --> this : ∑ j ∈ range (cnt i), A (li (off i + j)) * rexp (-ds x (sp (R (li (off i + j)))) / v (li (off i + j))) ≤ ∑ j ∈ range N, A j * rexp (-ds x (sp (R j)) / v j)
    exact ⟨_,p3,by linarith only [this,L2]⟩
  --> ⊢ ∑ j ∈ range N, A j * v j * rexp (-ds x (sp (R j)) / v j) ≤ eta
  · have L := m0 _ _ fun a ha => m1 _ _ fun b hb => m2 _ _ fun c hc => (l a ha b hb c hc).2
    simp only [lin4,lin5,lin7] at L
    have L2 := le_trans (srl (f:=fun j => A (li (off i+j))*v (li (off i+j))*exp (-ds x (sp (R (li (off i+j))))/v (li (off i+j)))) fun j hj => by
      --> j : ℕ;  hj : j < cnt i  ⊢ (long)
      obtain ⟨V,P,_⟩ := hv _ (j1 j hj)
      --> V : 0 < v (li (off i + j));  P : 0 < A (li (off i + j))
      --> right✝ : ∀ k < 3, |R (li (off i + j)) k| ≤ 24  ⊢ (long)
      generalize li (off i+j)=J at *
      --> J : ℕ;  V : 0 < v J;  P : 0 < A J;  right✝ : ∀ k < 3, |R J k| ≤ 24
      --> ⊢ A J * v J * rexp (-ds x (sp (R J)) / v J) ≤ ((A J * v J * lin a s fun i_1 => gu (v J) (step i) (node i 0 i_1 - R J 0)) * lin b t fun i_1 => gu (v J) (step i) (node i 1 i_1 - R J 1)) * lin c u fun i_1 => gu (v J) (step i) (node i 2 i_1 - R J 2)
      have e0 := (x0 (R J 0)).e _ V; have e1 := (x1 (R J 1)).e _ V; have e2 := (x2 (R J 2)).e _ V
      --> e0 : rexp (-(x.ofLp 0 - R J 0) ^ 2 / v J) ≤ lin a s fun a => gu (v J) (step i) (node i 0 a - R J 0)
      --> e1 : rexp (-(x.ofLp 1 - R J 1) ^ 2 / v J) ≤ lin b t fun a => gu (v J) (step i) (node i 1 a - R J 1)
      --> e2 : rexp (-(x.ofLp 2 - R J 2) ^ 2 / v J) ≤ lin c u fun a => gu (v J) (step i) (node i 2 a - R J 2)
      have := (exp_pos _).trans_le e0; have := (exp_pos _).trans_le e1
      --> this✝ : 0 < lin a s fun a => gu (v J) (step i) (node i 0 a - R J 0)
      --> this : 0 < lin b t fun a => gu (v J) (step i) (node i 1 a - R J 1)
      rw [ee]; gcongr) L
    --> L2 : ∑ j ∈ range (cnt i), A (li (off i + j)) * v (li (off i + j)) * rexp (-ds x (sp (R (li (off i + j)))) / v (li (off i + j))) ≤ eta - ∑ j ∈ range N, A j * v j * tail i j + ∑ x ∈ range (cnt i), A (li (off i + x)) * v (li (off i + x)) * tail i (li (off i + x))
    have := sub_sum j1 j2 (fun j => A j*v j*tail i j-A j*v j*exp (-ds x (sp (R j))/v j)) fun j h => by
      --> j : ℕ;  h : j < N  ⊢ 0 ≤ A j * v j * tail i j - A j * v j * rexp (-ds x (sp (R j)) / v j)
      obtain ⟨V,P,_⟩ := hv j h
      --> V : 0 < v j;  P : 0 < A j;  right✝ : ∀ k < 3, |R j k| ≤ 24
      rw [sub_nonneg,tail,sum_range,ds]; gcongr _*exp (-(∑ k, ?_)/_) with k
      --> k : Fin 3;  a✝ : k ∈ univ
      --> ⊢ max 0 (|lo i ↑k + sz i / 2 - R j ↑k| - sz i / 2) ^ 2 ≤ (x.ofLp k - (sp (R j)).ofLp k) ^ 2
      rw [← sq_abs (x k-_)]; refine pow_le_pow_left₀ (le_max_left ..) (max_le (abs_nonneg _) ?_) 2
      --> ⊢ |lo i ↑k + sz i / 2 - R j ↑k| - sz i / 2 ≤ |x.ofLp k - (sp (R j)).ofLp k|
      change _ ≤ |x k-R j k|
      --> ⊢ |lo i ↑k + sz i / 2 - R j ↑k| - sz i / 2 ≤ |x.ofLp k - R j ↑k|
      rw [sub_le_iff_le_add,abs_le]; /-> ⊢ -(|x.ofLp k - R j ↑k| + sz i / 2) ≤ lo i ↑k + sz i / 2 - R j ↑k ∧ lo i ↑k + sz i / 2 - R j ↑k ≤ |x.ofLp k - R j ↑k| + sz i / 2 -/ constructor <;> linarith only [(X k).1,(X k).2,le_abs_self (x k-R j k),neg_abs_le (x k-R j k)]
    --> this : ∑ j ∈ range (cnt i), (A (li (off i + j)) * v (li (off i + j)) * tail i (li (off i + j)) - A (li (off i + j)) * v (li (off i + j)) * rexp (-ds x (sp (R (li (off i + j)))) / v (li (off i + j)))) ≤ ∑ j ∈ range N, (A j * v j * tail i j - A j * v j * rexp (-ds x (sp (R j)) / v j))
    simp only [sum_sub_distrib] at this; /-> this : ∑ x ∈ range (cnt i), A (li (off i + x)) * v (li (off i + x)) * tail i (li (off i + x)) - ∑ x_1 ∈ range (cnt i), A (li (off i + x_1)) * v (li (off i + x_1)) * rexp (-ds x (sp (R (li (off i + x_1)))) / v (li (off i + x_1))) ≤ ∑ x ∈ range N, A x * v x * tail i x - ∑ x_1 ∈ range N, A x_1 * v x_1 * rexp (-ds x (sp (R x_1)) / v x_1) -/ linarith only [this,L2]
lemma tree_ok (H : Facts) (x : Space) (n : ℕ) : ∀ i<NT, NT≤ i+n → (∀ k : Fin 3, lo i k≤ x k ∧ x k< lo i k+sz i) → PW x := by
  induction n with
  --> ⊢ ∀ i < NT, NT ≤ i + 0 → (∀ (k : Fin 3), lo i ↑k ≤ x.ofLp k ∧ x.ofLp k < lo i ↑k + sz i) → PW x
  | zero => intros; /-> a✝² : i✝ < NT;  a✝¹ : NT ≤ i✝ + 0;  a✝ : ∀ (k : Fin 3), lo i✝ ↑k ≤ x.ofLp k ∧ x.ofLp k < lo i✝ ↑k + sz i✝ -/ omega
  | succ n I =>
    --> I : ∀ i < NT, NT ≤ i + n → (∀ (k : Fin 3), lo i ↑k ≤ x.ofLp k ∧ x.ofLp k < lo i ↑k + sz i) → PW x
    --> ⊢ ∀ i < NT, NT ≤ i + (n + 1) → (∀ (k : Fin 3), lo i ↑k ≤ x.ofLp k ∧ x.ofLp k < lo i ↑k + sz i) → PW x
    intro i h g X
    --> i : ℕ;  h : i < NT;  g : NT ≤ i + (n + 1)
    --> X : ∀ (k : Fin 3), lo i ↑k ≤ x.ofLp k ∧ x.ofLp k < lo i ↑k + sz i
    obtain ⟨_,a,b,c,d,e,f⟩|⟨a,b⟩ := H.2.2.2.2.2.2.2.2.1 i h
    --> left✝ : kid i = 0;  a : 0 < sz i;  b : 0 < sub i;  c : 0 < sm i;  d : ∀ j < cnt i, li (off i + j) < N
    --> e : ∀ j < cnt i - 1, li (off i + j) < li (off i + (j + 1));  f : leaf i = 1
    · exact leaf_ok H X a b c d e f
    --> a : i < kid i
    --> b : ∀ c < 8, kid i + c < NT ∧ sz (kid i + c) = sz i / 2 ∧ ∀ k < 3, lo (kid i + c) k = lo i k + if c / 2 ^ k % 2 = 0 then 0 else sz i / 2
    obtain ⟨c,C,e⟩ := (by decide : ∀ f : Fin 3 → Bool, ∃ c<8, ∀ k : Fin 3, c/2^k.val%2=0 ↔ f k) fun k => x k< lo i k+sz i/2
    --> c : ℕ;  C : c < 8
    --> e : ∀ (k : Fin 3), c / 2 ^ ↑k % 2 = 0 ↔ decide (x.ofLp k < lo i ↑k + sz i / 2) = true
    obtain ⟨p,q,r⟩ := b c C
    --> p : kid i + c < NT;  q : sz (kid i + c) = sz i / 2
    --> r : ∀ k < 3, lo (kid i + c) k = lo i k + if c / 2 ^ k % 2 = 0 then 0 else sz i / 2
    refine I _ p (by omega) fun k => ?_
    --> k : Fin 3  ⊢ lo (kid i + c) ↑k ≤ x.ofLp k ∧ x.ofLp k < lo (kid i + c) ↑k + sz (kid i + c)
    simp only [q,r k k.2,e,decide_eq_true_eq]; have := X k
    --> this : lo i ↑k ≤ x.ofLp k ∧ x.ofLp k < lo i ↑k + sz i
    --> ⊢ (lo i ↑k + if x.ofLp k < lo i ↑k + sz i / 2 then 0 else sz i / 2) ≤ x.ofLp k ∧ x.ofLp k < (lo i ↑k + if x.ofLp k < lo i ↑k + sz i / 2 then 0 else sz i / 2) + sz i / 2
    split_ifs <;> constructor <;> linarith
lemma pw (H : Facts) (x : Space) : PW x := by
  have ⟨hv,hq,⟨_,a,b⟩,⟨c,d,e⟩,_⟩ := H
  --> hv : ∀ j < N, 0 < v j ∧ 0 < A j ∧ ∀ k < 3, |R j k| ≤ 24;  hq : ∀ j < Q, 0 < bv j ∧ 0 ≤ q j
  --> left✝ : 0 < th;  a : 0.25 + mu + K 200 0 / 2 ≤ 0
  --> b : ∑ j ∈ range N, A j * v j * rexp (-1600 / v j) ≤ eta;  c : 0 < NT;  d : sz 0 = 128
  --> e : ∀ k < 3, lo 0 k = -64
  by_cases h : ∀ k, |x k|<64
  --> h : ∀ (k : Fin 3), |x.ofLp k| < 64
  · refine tree_ok H x NT 0 c (by omega) fun k => ?_
    --> k : Fin 3  ⊢ lo 0 ↑k ≤ x.ofLp k ∧ x.ofLp k < lo 0 ↑k + sz 0
    have := abs_lt.1 (h k); rw [d,e k k.2]; /-> this : -64 < x.ofLp k ∧ x.ofLp k < 64  ⊢ -64 ≤ x.ofLp k ∧ x.ofLp k < -64 + 128 -/ constructor <;> linarith
  --> h : ¬∀ (k : Fin 3), |x.ofLp k| < 64
  push Not at h; obtain ⟨k,h⟩ := h
  --> k : Fin 3;  h : 64 ≤ |x.ofLp k|
  have far (f : ℕ → ℝ) (p : |f k|≤24) : 1600≤ ds x (sp f) := by
    refine le_trans (b:=(x k-f k)^2) ?_ (single_le_sum (f:=fun k => (x k-sp f k)^2) (fun _ _ => sq_nonneg _) (mem_univ k))
    --> ⊢ 1600 ≤ (x.ofLp k - f ↑k) ^ 2
    have : 40≤|x k-f k| := by linarith [abs_sub_abs_le_abs_sub (x k) (f k)]
    rw [← sq_abs]; /-> ⊢ 1600 ≤ |x.ofLp k - f ↑k| ^ 2 -/ nlinarith only [this]
  refine ⟨⟨100,by simp,?_⟩,(srl fun j h => ?_).trans b⟩
  --> ⊢ ∑ j ∈ range 5, Z j * (1 / max ‖x - sp (RN j)‖ r0) + mu - ∑ j ∈ range N, A j * rexp (-ds x (sp (R j)) / v j) ≤ ∑ j ∈ range Q, q j * K (100 + bv j) (ds x (sp (bR j))) - K (100 + 100) 0 / 2
  · have p : 0≤∑ j ∈ range N, A j*exp (-ds x (sp (R j))/v j) := sum_nonneg fun j h => (mul_pos (hv j (mem_range.1 h)).2.1 (exp_pos _)).le
    have p2 : 0≤∑ j ∈ range Q, q j*K (100+bv j) (ds x (sp (bR j))) := sum_nonneg fun j h => have ⟨a,b⟩ := hq j (mem_range.1 h); mul_nonneg b (K_nn (by positivity) _)
    have p3 : ∑ j ∈ range 5, Z j*(1/max ‖x-sp (RN j)‖ r0) ≤ ∑ j ∈ range 5, Z j*(1/40) := srl fun j _ => by
      --> j : ℕ;  x✝ : j < 5  ⊢ Z j * (1 / max ‖x - sp (RN j)‖ r0) ≤ Z j * (1 / 40)
      have := Zp j; gcongr; apply le_max_of_le_left
      --> this : 0 ≤ Z j  ⊢ 40 ≤ ‖x - sp (RN j)‖
      have := far (RN j) (by unfold RN pick; /-> ⊢ |if j = 0 then if ↑k = 0 then -36e-3 else if ↑k = 1 then -0.515 else 1.228 else if j = 1 then if ↑k = 0 then 53e-3 else if ↑k = 1 then -7e-3 else -3.835 else if j = 2 then if ↑k = 0 then 6e-3 else if ↑k = 1 then -64e-3 else 3.542 else if j = 3 then if ↑k = 0 then -0.189 else if ↑k = 1 then 1.205 else -0.72 else if ↑k = 0 then 0.166 else if ↑k = 1 then 0.939 else 3.773| ≤ 24 -/ split_ifs <;> norm_num [abs_le])
      --> this : 1600 ≤ ds x (sp (RN j))
      rw [ds_eq] at this; /-> this : 1600 ≤ ‖x - sp (RN j)‖ ^ 2 -/ nlinarith only [this,norm_nonneg (x-sp (RN j))]
    have : ∑ j ∈ range 5, Z j*(1/40)=0.25 := by norm_num [sum_range_succ,Z]
    rw [show (100+100:ℝ)=200 by norm_num]; /-> ⊢ … ≤ … - K 200 0 / 2 -/ linarith
  --> j : ℕ;  h : j < N  ⊢ A j * v j * rexp (-ds x (sp (R j)) / v j) ≤ A j * v j * rexp (-1600 / v j)
  · obtain ⟨V,P,r⟩ := hv j h
    --> V : 0 < v j;  P : 0 < A j;  r : ∀ k < 3, |R j k| ≤ 24
    have := far _ (r k k.2); /-> this : 1600 ≤ ds x (sp (R j)) -/ gcongr
end
structure Orb (f : Space → ℝ) : Prop where
  c : Continuous f
  i : Integrable fun x => f x*f x
lemma sc3 {α β γ} (s : Finset α) (t : Finset β) (u : Finset γ) (f : α → β → γ → ℝ) : ∑ i ∈ s, ∑ j ∈ t, ∑ k ∈ u, f i j k=∑ k ∈ u, ∑ i ∈ s, ∑ j ∈ t, f i j k := (sum_congr rfl fun _ _ => sum_comm).trans sum_comm
macro "sring" : tactic => `(tactic| ((repeat (refine Finset.sum_congr rfl fun _ _ => ?_)); ring))
section
open Numerics
def fo (k : ℕ) := gs (range N) v (fun j => sp (R j)) (F · k)
lemma vp (H : Facts) : ∀ j ∈ range N, 0< v j := fun j h => (H.1 j (mem_range.1 h)).1
lemma fo_S (H : Facts) (k l) : HI (fun x => fo k x*fo l x) (FF k l) := (gs_S (vp H) _ _ _).c (fun _ => rfl) (by simp only [FF,SF,SS,tt,ds_sp,mul_sum,mul_assoc])
lemma fo_c (k) : Continuous (fo k) := (gs_s _ _).continuous
def VN (x : Space) := ∑ j ∈ range 5, Z j*(1/‖x-sp (RN j)‖)
def VW (x : Space) := VN x-∑ j ∈ range 5, Z j*(1/max ‖x-sp (RN j)‖ r0)+∑ j ∈ range N, A j*exp (-ds x (sp (R j))/v j)
variable {f : Space → ℝ}
lemma rnk_le (H : Facts) (h : Test f) : ∑ j ∈ range N, w j*(∫ x, ga (v j) (sp (R j)) x*f x)^2 ≤ th*TT f+∑ k ∈ range NF, (∫ x, fo k x*f x)^2 := by
  obtain ⟨m,M⟩ : ∃ m : ℕ → ℝ, ∀ j, ∫ x, ga (v j) (sp (R j)) x*f x=m j := ⟨_,fun _ => rfl⟩
  have e (k) : ∫ x, fo k x*f x=∑ j ∈ range N, F j k*m j := ((HM.sum (range N) fun j _ => (h.m (ga_c (v j) (sp (R j)))).mul (F j k)).c (fun x => by simp only [fo,gs,sum_mul,mul_assoc]) (by simp only [M])).e
  let y j := w j*m j
  let b k := ∑ j ∈ range N, B k j*y j
  let c j := y j-∑ k ∈ range NF, F j k*b k
  have d := dual h (vp H) (fun j => sp (R j)) c H.2.2.1.1
  --> d : 2 * ∑ i ∈ range N, c i * ∫ (x : Space), ga (v i) (sp (R i)) x * f x ≤ th * TT f + ∑ i ∈ range N, ∑ j ∈ range N, c i * c j * (K (v i + v j) (ds (sp (R i)) (sp (R j))) / (4 * π * th))
  have p := H.2.2.2.2.2.2.2.1 y
  have C (g : ℕ → ℝ) : ∑ j ∈ range N, c j*g j=∑ j ∈ range N, y j*(g j-∑ k ∈ range NF, (∑ i ∈ range N, g i*F i k)*B k j) := by
    simp only [c,b,sub_mul,mul_sub,sum_sub_distrib,mul_sum,sum_mul]; congr 1
    --> ⊢ ∑ x ∈ range N, ∑ x_1 ∈ range NF, ∑ i ∈ range N, F x x_1 * (B x_1 i * y i) * g x = ∑ x ∈ range N, ∑ x_1 ∈ range NF, ∑ i ∈ range N, y x * (g i * F i x_1 * B x_1 x)
    rw [sc3]; refine sum_congr rfl fun _ _ => ?_; rw [sum_comm]; /-> x✝¹ : ℕ;  x✝ : x✝¹ ∈ range N  ⊢ ∑ y_1 ∈ range NF, ∑ x ∈ range N, F x y_1 * (B y_1 x✝¹ * y x✝¹) * g x = ∑ x ∈ range NF, ∑ i ∈ range N, y x✝¹ * (g i * F i x * B x x✝¹) -/ sring
  have e1 : ∑ i ∈ range N, ∑ j ∈ range N, c i*c j*D i j=∑ i ∈ range N, ∑ j ∈ range N, y i*(DC i j-∑ k ∈ range NF, FD j k*B k i)*y j := by
    have a (i) : ∑ j ∈ range N, c j*D i j=∑ j ∈ range N, y j*DC i j := C _
    have b (j) : ∑ i ∈ range N, c i*DC i j=∑ i ∈ range N, y i*(DC i j-∑ k ∈ range NF, FD j k*B k i) := C _
    conv_rhs => rw [sum_comm]; simp only [← sum_mul,← b]
    --> ⊢ ∑ i ∈ range N, ∑ j ∈ range N, c i * c j * D i j = ∑ x ∈ range N, (∑ i ∈ range N, c i * DC i x) * y x
    simp only [mul_assoc,← mul_sum,a]; simp only [mul_sum,sum_mul]; rw [sum_comm]; /-> ⊢ ∑ y_1 ∈ range N, ∑ x ∈ range N, c x * (y y_1 * DC x y_1) = ∑ x ∈ range N, ∑ i ∈ range N, c i * DC i x * y x -/ sring
  have e2 : ∑ i ∈ range N, ∑ j ∈ range N, y i*(∑ k ∈ range NF, B k i*B k j)*y j=∑ k ∈ range NF, b k^2 := by
    simp only [b,pow_two,mul_sum,sum_mul]; rw [sc3]; /-> ⊢ ∑ k ∈ range NF, ∑ i ∈ range N, ∑ j ∈ range N, y i * (B k i * B k j) * y j = ∑ x ∈ range NF, ∑ x_1 ∈ range N, ∑ i ∈ range N, B x i * y i * (B x x_1 * y x_1) -/ sring
  have e3 : ∑ i ∈ range N, ∑ j ∈ range N, y i*(if i=j then 1/w i else 0)*y j=∑ j ∈ range N, w j*m j^2 := sum_congr rfl fun i hi => by
    --> i : ℕ;  hi : i ∈ range N  ⊢ ∑ j ∈ range N, (y i * if i = j then 1 / w i else 0) * y j = w i * m i ^ 2
    simp only [mul_ite,ite_mul,mul_zero,zero_mul,sum_ite_eq,hi,if_true,y]
    --> ⊢ w i * m i * (1 / w i) * (w i * m i) = w i * m i ^ 2
    by_cases z : w i=0
    --> z : w i = 0
    · simp [z]
    --> z : ¬w i = 0
    field_simp
  have e4 : ∑ j ∈ range N, c j*m j=∑ j ∈ range N, w j*m j^2-∑ k ∈ range NF, b k*∫ x, fo k x*f x := by
    simp only [c,e,sub_mul,sum_sub_distrib,mul_sum,sum_mul,y]; rw [sum_comm]; /-> ⊢ ∑ x ∈ range N, w x * m x * m x - ∑ y ∈ range NF, ∑ x ∈ range N, F x y * b y * m x = ∑ j ∈ range N, w j * m j ^ 2 - ∑ x ∈ range NF, ∑ i ∈ range N, b x * (F i x * m i) -/ congr 1 <;> sring
  have e5 := srl (n:=NF) fun k _ => two_mul_le_add_sq (b k) (∫ x, fo k x*f x)
  --> e5 : ∑ j ∈ range NF, 2 * b j * ∫ (x : Space), fo j x * f x ≤ ∑ j ∈ range NF, (b j ^ 2 + (∫ (x : Space), fo j x * f x) ^ 2)
  simp only [sum_add_distrib,mul_assoc,← mul_sum] at e5
  --> e5 : 2 * ∑ i ∈ range NF, b i * ∫ (x : Space), fo i x * f x ≤ ∑ x ∈ range NF, b x ^ 2 + ∑ x ∈ range NF, (∫ (x_1 : Space), fo x x_1 * f x_1) ^ 2
  simp only [M,ds_sp] at d ⊢
  --> d : 2 * ∑ x ∈ range N, c x * m x ≤ th * TT f + ∑ x ∈ range N, ∑ x_1 ∈ range N, c x * c x_1 * (K (v x + v x_1) (∑ k ∈ range 3, (R x k - R x_1 k) ^ 2) / (4 * π * th))
  --> ⊢ ∑ x ∈ range N, w x * m x ^ 2 ≤ th * TT f + ∑ k ∈ range NF, (∫ (x : Space), fo k x * f x) ^ 2
  simp only [mul_sub,sub_mul,sum_sub_distrib,D,tt] at p e1
  --> p : 0 ≤ ∑ x ∈ range N, ∑ x_1 ∈ range N, (y x * if x = x_1 then 1 / w x else 0) * y x_1 - (∑ x ∈ range N, ∑ x_1 ∈ range N, y x * DC x x_1 * y x_1 - ∑ x ∈ range N, ∑ x_1 ∈ range N, (y x * ∑ k ∈ range NF, FD x_1 k * B k x) * y x_1) - ∑ x ∈ range N, ∑ x_1 ∈ range N, (y x * ∑ k ∈ range NF, B k x * B k x_1) * y x_1
  --> e1 : ∑ i ∈ range N, ∑ j ∈ range N, c i * c j * (K (v i + v j) (∑ k ∈ range 3, (R i k - R j k) ^ 2) / (4 * π * th)) = ∑ x ∈ range N, ∑ x_1 ∈ range N, y x * DC x x_1 * y x_1 - ∑ x ∈ range N, ∑ x_1 ∈ range N, (y x * ∑ k ∈ range NF, FD x_1 k * B k x) * y x_1
  linarith
lemma one_body (H : Facts) (h : Test f) : ∫ x, VW x*f x^2 ≤ TT f/2+∑ k ∈ range NF, (∫ x, fo k x*f x)^2 := by
  have W (j) (hj : j ∈ range N) (x) : w j*ga (v j) (sp (R j)) x=A j*exp (-ds x (sp (R j))/v j) := by
    have := vp H j hj; unfold w ga G; /-> this : 0 < v j  ⊢ A j * √(π * v j) ^ 3 * (rexp (-ds x (sp (R j)) / v j) / √(π * v j) ^ 3) = A j * rexp (-ds x (sp (R j)) / v j) -/ field_simp
  have e := ((HM.sum (range 5) fun j _ => ((hm (h.v (sp (RN j)))).sub (h.sq.m (cap_c (sp (RN j)) r0p))).mul (Z j)).add (HM.sum (range N) fun j hj => ((h.sq.m (ga_c (v j) (sp (R j)))).mul (w j)).c (g:=fun x => A j*exp (-ds x (sp (R j))/v j)*f x^2) (fun x => by rw [← mul_assoc,W j hj]) rfl)).c (g:=fun x => VW x*f x^2) (fun x => by simp only [VW,VN,add_mul,sub_mul,sum_mul,mul_sub,sum_sub_distrib,mul_assoc]) rfl
  --> e : HI (fun x => VW x * f x ^ 2) (∑ i ∈ range 5, Z i * ((∫ (x : Space), 1 / ‖x - sp (RN i)‖ * f x ^ 2) - ∫ (x : Space), 1 / max ‖x - sp (RN i)‖ r0 * f x ^ 2) + ∑ i ∈ range N, w i * ∫ (x : Space), ga (v i) (sp (R i)) x * f x ^ 2)
  have a := srl (n:=5) fun j _ => mul_le_mul_of_nonneg_left (sub_le_iff_le_add'.2 (hardy h (sp (RN j)) r0p)) (Zp j)
  --> a : ∑ j ∈ range 5, Z j * ((∫ (x : Space), 1 / ‖x - sp (RN j)‖ * f x ^ 2) - ∫ (x : Space), 1 / max ‖x - sp (RN j)‖ r0 * f x ^ 2) ≤ ∑ j ∈ range 5, Z j * (r0 * TT f)
  rw [← sum_mul,show ∑ j ∈ range 5, Z j=10 by norm_num [sum_range_succ,Z]] at a
  --> a : … ≤ 10 * (r0 * TT f)
  have b := srl (n:=N) fun j hj => mul_le_mul_of_nonneg_left (poinc h (H.1 j hj).1 (sp (R j))) (show 0≤ w j by have := (H.1 j hj).2.1; unfold w; /-> this : 0 < A j  ⊢ 0 ≤ A j * √(π * v j) ^ 3 -/ positivity)
  --> b : ∑ j ∈ range N, w j * ∫ (x : Space), ga (v j) (sp (R j)) x * f x ^ 2 ≤ ∑ j ∈ range N, w j * ((∫ (x : Space), ga (v j) (sp (R j)) x * f x) ^ 2 + v j / 2 * ∑ k, ∫ (x : Space), ga (v j) (sp (R j)) x * pd f k x ^ 2)
  have c := (HM.sum (range N) fun j _ => ((HM.all fun k => (h.d k).sq.m (ga_c (v j) (sp (R j)))).mul (v j/2)).mul (w j)).le (h.t.mul (eta/2)) fun x => by
    --> x : Space
    --> ⊢ ∑ i ∈ range N, w i * (v i / 2 * ∑ i_1, ga (v i) (sp (R i)) x * pd f i_1 x ^ 2) ≤ eta / 2 * ∑ k, pd f k x ^ 2
    simp only [← mul_sum]
    --> ⊢ ∑ x_1 ∈ range N, w x_1 * (v x_1 / 2 * (ga (v x_1) (sp (R x_1)) x * ∑ i, pd f i x ^ 2)) ≤ eta / 2 * ∑ i, pd f i x ^ 2
    refine le_trans (le_of_eq ?_) (mul_le_mul_of_nonneg_right (div_le_div_of_nonneg_right (pw H x).2 zero_le_two) (by positivity))
    --> ⊢ … = (∑ j ∈ range N, A j * v j * rexp (-ds x (sp (R j)) / v j)) / 2 * ∑ i, pd f i x ^ 2
    rw [sum_div,sum_mul]; refine sum_congr rfl fun j hj => ?_
    --> j : ℕ;  hj : j ∈ range N
    --> ⊢ w j * (v j / 2 * (ga (v j) (sp (R j)) x * ∑ i, pd f i x ^ 2)) = … / 2 * ∑ i, pd f i x ^ 2
    linear_combination (v j/2*∑ k, pd f k x^2)*W j hj x
  --> c : ∑ i ∈ range N, w i * (v i / 2 * ∑ i_1, ∫ (x : Space), ga (v i) (sp (R i)) x * pd f i_1 x ^ 2) ≤ eta / 2 * TT f
  simp only [mul_add,sum_add_distrib] at b
  --> b : … ≤ ∑ x ∈ range N, w x * (∫ (x_1 : Space), ga (v x) (sp (R x)) x_1 * f x_1) ^ 2 + ∑ x ∈ range N, w x * (v x / 2 * ∑ k, ∫ (x_1 : Space), ga (v x) (sp (R x)) x_1 * pd f k x_1 ^ 2)
  have d := rnk_le H h
  --> d : ∑ j ∈ range N, w j * (∫ (x : Space), ga (v j) (sp (R j)) x * f x) ^ 2 ≤ th * TT f + ∑ k ∈ range NF, (∫ (x : Space), fo k x * f x) ^ 2
  rw [th] at d; rw [e.e]; /-> d : … ≤ ((1 - eta) / 2 - 10 * r0) * TT f + …  ⊢ ∑ i ∈ range 5, Z i * ((∫ (x : Space), 1 / ‖x - sp (RN i)‖ * f x ^ 2) - ∫ (x : Space), 1 / max ‖x - sp (RN i)‖ r0 * f x ^ 2) + ∑ i ∈ range N, w i * ∫ (x : Space), ga (v i) (sp (R i)) x * f x ^ 2 ≤ … -/ linarith
lemma bessel (H : Facts) (h : Test f) {n} (hn : n<7) : ∑ k ∈ range NF, dd n k*(∫ x, fo k x*f x)^2 ≤ de n*∫ x, f x^2 := by
  obtain ⟨p,_,q⟩ := H.2.2.2.2.2.1 n hn
  --> p : 0 < de n;  left✝ : ∀ k < NF, dd n k ≤ 1
  --> q : psd NF fun k l => (if k = l then de n * dd n k else 0) - dd n k * dd n l * FF k l
  obtain ⟨m,M⟩ : ∃ m : ℕ → ℝ, ∀ k, ∫ x, fo k x*f x=m k := ⟨_,fun _ => rfl⟩
  have a := ((HM.sum (range NF) fun k _ => (h.m (fo_c k)).mul (dd n k*m k)).mul (2*de n)).le ((h.sq.i.mul (de n^2)).add (bil (range NF) (fun k => dd n k*m k) (fun k => dd n k*m k) fun k _ l _ => fo_S H k l)) fun x => by
    --> x : Space
    --> ⊢ 2 * de n * ∑ i ∈ range NF, dd n i * m i * (fo i x * f x) ≤ de n ^ 2 * f x ^ 2 + (∑ i ∈ range NF, dd n i * m i * fo i x) * ∑ i ∈ range NF, dd n i * m i * fo i x
    simp only [← mul_assoc,← sum_mul]; /-> ⊢ (2 * de n * …) * f x ≤ de n ^ 2 * f x ^ 2 + (∑ i ∈ range NF, dd n i * m i * fo i x) * ∑ i ∈ range NF, dd n i * m i * fo i x -/ linarith [sq_nonneg (de n*f x-∑ k ∈ range NF, dd n k*m k*fo k x)]
  --> a : 2 * de n * ∑ i ∈ range NF, dd n i * m i * ∫ (x : Space), fo i x * f x ≤ (de n ^ 2 * ∫ (x : Space), f x ^ 2) + ∑ i ∈ range NF, ∑ j ∈ range NF, dd n i * m i * (dd n j * m j) * FF i j
  have b : 0≤ de n*∑ k ∈ range NF, dd n k*m k*m k-∑ k ∈ range NF, ∑ l ∈ range NF, dd n k*m k*(dd n l*m l)*FF k l := (q m).trans_eq (by
    --> ⊢ ∑ i ∈ range NF, ∑ j ∈ range NF, m i * (fun k l => (if k = l then de n * dd n k else 0) - dd n k * dd n l * FF k l) i j * m j = de n * ∑ k ∈ range NF, dd n k * m k * m k - ∑ k ∈ range NF, ∑ l ∈ range NF, dd n k * m k * (dd n l * m l) * FF k l
    rw [mul_sum,← sum_sub_distrib]; refine sum_congr rfl fun k hk => ?_
    --> k : ℕ;  hk : k ∈ range NF  ⊢ ∑ j ∈ range NF, m k * … k j * m j = de n * (dd n k * m k * m k) - …
    simp only [mul_sub,sub_mul,sum_sub_distrib,mul_ite,ite_mul,mul_zero,zero_mul,sum_ite_eq,hk,if_true]; /-> ⊢ m k * (de n * dd n k) * m k - ∑ x ∈ range NF, m k * (dd n k * dd n x * FF k x) * m x = … -/ congr 1 <;> sring)
  simp only [M,pow_two (m _),← mul_assoc] at a b ⊢
  --> a : 2 * de n * ∑ x ∈ range NF, dd n x * m x * m x ≤ (de n ^ 2 * ∫ (x : Space), f x ^ 2) + ∑ x ∈ range NF, ∑ x_1 ∈ range NF, dd n x * m x * dd n x_1 * m x_1 * FF x x_1
  --> b : 0 ≤ … - ∑ x ∈ range NF, ∑ x_1 ∈ range NF, dd n x * m x * dd n x_1 * m x_1 * FF x x_1
  --> ⊢ ∑ x ∈ range NF, dd n x * m x * m x ≤ de n * ∫ (x : Space), f x ^ 2
  exact le_of_mul_le_mul_left (by linarith) p
end
abbrev Cf (n) := Fin n → Space
section
variable {n : ℕ}
def ins (i : Fin (n+1)) (z : Cf n) (y : Space) : Cf (n+1) := i.insertNth y z
@[simp] lemma ins_s (i : Fin (n+1)) (z y) : ins i z y i=y := by simp [ins]
@[simp] lemma ins_a (i : Fin (n+1)) (z y j) : ins i z y (i.succAbove j)=z j := by simp [ins]
@[simp] lemma ins_u (i : Fin (n+1)) (z y w) : Function.update (ins i z y) i w=ins i z w := by simp [ins]
lemma ins_m (i : Fin (n+1)) : MeasurePreserving (MeasurableEquiv.piFinSuccAbove (fun _ => Space) i).symm (volume.prod volume) volume := (volume_preserving_piFinSuccAbove (fun _ => Space) i).symm
lemma HM.sl {F : Cf (n+1) → ℝ} {a} (h : HI F a) (i) : HI (fun z => ∫ y, F (ins i z y)) a := by
  have I := (ins_m i).integrable_comp_of_integrable h.i
  --> I : Integrable (F ∘ ⇑(MeasurableEquiv.piFinSuccAbove (fun x => Space) i).symm) (volume.prod volume)
  exact ⟨I.integral_prod_right,(integral_prod_symm _ I).symm.trans (((ins_m i).integral_comp' F).trans h.e)⟩
lemma unsl {F : Cf (n+1) → ℝ} {a} (i) (h : HI (fun p : Space × Cf n => F (ins i p.2 p.1)) a) : HI F a :=
  ⟨((ins_m i).integrable_comp_emb (MeasurableEquiv.measurableEmbedding _)).1 h.i,((ins_m i).integral_comp' F).symm.trans h.e⟩
lemma pr0 {f : Fin n → Space → ℝ} {a : Fin n → ℝ} (h : ∀ k, HI (f k) (a k)) : HI (fun x : Cf n => ∏ k, f k (x k)) (∏ k, a k) := …  -- left out, as it's much like another proof
lemma per (i : Fin (n+1)) (a : Fin (n+1) → ℝ) : ∏ k, (if k=i then 1 else a k)=∏ k, a (i.succAbove k) := by simp [Fin.prod_univ_succAbove _ i]
lemma pr1 {f : Fin (n+1) → Space → ℝ} {a : Fin (n+1) → ℝ} (h : ∀ k, HI (f k) (a k)) (i) {V : Space → ℝ} {b} (v : HI (fun x => f i x*V x) b) : HI (fun x : Cf (n+1) => (∏ k, f k (x k))*V (x i)) (b*∏ k, if k=i then 1 else a k) :=
  unsl i ((v.prod (pr0 fun k => h (i.succAbove k))).c (fun p => by simp [Fin.prod_univ_succAbove _ i]; ring) (by rw [per]))
lemma pr2 {f : Fin (n+2) → Space → ℝ} {a : Fin (n+2) → ℝ} (h : ∀ k, HI (f k) (a k)) {i j} (ne : j≠i) {b} (v : HI (fun p : Space × Space => f i p.1*(f j p.2*(1/‖p.1-p.2‖))) b) : HI (fun x : Cf (n+2) => (∏ k, f k (x k))*(1/‖x i-x j‖)) (b*∏ k, if k=i then 1 else if k=j then 1 else a k) := by
  obtain ⟨j,rfl⟩ := Fin.exists_succAbove_eq ne
  --> j : Fin (n + 1);  ne : i.succAbove j ≠ i
  --> v : HI (fun p => f i p.1 * (f (i.succAbove j) p.2 * (1 / ‖p.1 - p.2‖))) b
  --> ⊢ HI (fun x => (∏ k, f k (x k)) * (1 / ‖x i - x (i.succAbove j)‖)) (b * ∏ k, if k = i then 1 else if k = i.succAbove j then 1 else a k)
  apply unsl i
  --> ⊢ HI (fun p => (∏ k, f k (ins i p.2 p.1 k)) * (1 / ‖ins i p.2 p.1 i - ins i p.2 p.1 (i.succAbove j)‖)) …
  have t := v.prod (pr0 fun k => h (i.succAbove (j.succAbove k)))
  --> t : HM (volume.prod volume) (fun p => f i p.1.1 * (f (i.succAbove j) p.1.2 * (1 / ‖p.1.1 - p.1.2‖)) * ∏ k, f (i.succAbove (j.succAbove k)) (p.2 k)) (b * ∏ k, a (i.succAbove (j.succAbove k)))
  let e : (Space × Space) × Cf n ≃ᵐ Space × Cf (n+1) := MeasurableEquiv.prodAssoc.trans (.prodCongr (.refl _) (MeasurableEquiv.piFinSuccAbove (fun _ => Space) j).symm)
  have m : MeasurePreserving e (volume.prod volume) volume := ((MeasurePreserving.id volume).prod (ins_m j)).comp (measurePreserving_prodAssoc volume volume volume)
  have k {F : Space × Cf (n+1) → ℝ} {c} (h : HM (volume.prod volume) (fun p : (Space × Space) × Cf n => F (p.1.1,ins j p.2 p.1.2)) c) : HI F c := ⟨(m.integrable_comp_emb e.measurableEmbedding).1 h.i,(m.integral_comp' F).symm.trans h.e⟩
  refine k (t.c (fun p => ?_) ?_)
  --> p : (Space × Space) × Cf n
  --> ⊢ f i p.1.1 * (f (i.succAbove j) p.1.2 * (1 / ‖p.1.1 - p.1.2‖)) * ∏ k, f (i.succAbove (j.succAbove k)) (p.2 k) = (∏ k, f k (ins i (p.1.1, ins j p.2 p.1.2).2 (p.1.1, ins j p.2 p.1.2).1 k)) * (1 / ‖ins i (p.1.1, ins j p.2 p.1.2).2 (p.1.1, ins j p.2 p.1.2).1 i - ins i (p.1.1, ins j p.2 p.1.2).2 (p.1.1, ins j p.2 p.1.2).1 (i.succAbove j)‖)
  · simp [Fin.prod_univ_succAbove _ i,Fin.prod_univ_succAbove _ j]; /-> ⊢ f i p.1.1 * (f (i.succAbove j) p.1.2 * ‖p.1.1 - p.1.2‖⁻¹) * … = f i p.1.1 * (f (i.succAbove j) p.1.2 * ∏ k, f (i.succAbove (j.succAbove k)) (p.2 k)) * ‖p.1.1 - p.1.2‖⁻¹ -/ ring
  --> ⊢ b * ∏ k, a (i.succAbove (j.succAbove k)) = b * ∏ k, if k = i then 1 else if k = i.succAbove j then 1 else a k
  · simp only [per,Fin.succAbove_right_inj]
lemma ae_dis {i j : Fin (n+1)} (h : j≠i) : ∀ᵐ x : Cf (n+1), x i≠x j := by
  obtain ⟨j,rfl⟩ := Fin.exists_succAbove_eq h
  have : ∀ᵐ p : Space × Cf n ∂volume.prod volume, p.1≠p.2 j := (Measure.ae_prod_iff_ae_ae (isOpen_ne_fun (by fun_prop) (by fun_prop)).measurableSet).2 (.of_forall fun y => (Measure.ae_eval_ne (fun _ => volume) j y).mono fun _ h => h.symm)
  exact (volume_preserving_piFinSuccAbove (fun _ => Space) i).quasiMeasurePreserving.ae this
def PD (ψ : Cf n → ℝ) (i : Fin n) (k : Fin 3) (x) := fderiv ℝ ψ x (Pi.single i (EuclideanSpace.single k 1))
lemma Test.D {ψ : Cf n → ℝ} (h : Test ψ) (i k) : Test (PD ψ i k) := ⟨(h.s.fderiv_right (by simp)).clm_apply contDiff_const,h.k.fderiv_apply ℝ _⟩
lemma Test.L {ψ : Cf n → ℝ} (h : Test ψ) : MemLp ψ 2 := h.s.continuous.memLp_of_hasCompactSupport h.k
lemma ins_e (i : Fin (n+1)) (z) : ins i z=Function.update (ins i z 0) i := by funext y; simp
variable {ψ : Cf (n+1) → ℝ}
lemma Test.sl (h : Test ψ) (i z) : Test fun y => ψ (ins i z y) := by
  rw [ins_e]; /-> ⊢ Test fun y => ψ (Function.update (ins i z 0) i y) -/ exact ⟨h.s.comp (contDiff_update _ _ _),h.k.comp_isClosedEmbedding (isClosedEmbedding_update _ i)⟩
lemma pd_sl (h : ContDiff ℝ (⊤:ℕ∞) ψ) (i z k y) : pd (fun y => ψ (ins i z y)) k y=PD ψ i k (ins i z y) := by
  refine pd_eq (by rw [ins_e]; exact (h.comp (contDiff_update _ _ _)).differentiable (by simp)) ?_
  --> ⊢ HasDerivAt (fun t => ψ (ins i z (y + t • EuclideanSpace.single k 1))) (PD ψ i k (ins i z y)) 0
  refine HasDerivAt.congr_of_eventuallyEq ((h.differentiable (by simp) (ins i z y)).hasFDerivAt.hasLineDerivAt (Pi.single i (EuclideanSpace.single k 1))) (.of_forall fun t => congrArg ψ (funext ?_))
  --> t : ℝ
  --> ⊢ ∀ (x : Fin (n + 1)), ins i z (y + t • EuclideanSpace.single k 1) x = (ins i z y + t • Pi.single i (EuclideanSpace.single k 1)) x
  rw [Fin.forall_iff_succAbove i]; /-> ⊢ ins i z (y + t • EuclideanSpace.single k 1) i = … i ∧ ∀ (i_1 : Fin n), ins i z (y + t • EuclideanSpace.single k 1) (i.succAbove i_1) = (ins i z y + t • Pi.single i (EuclideanSpace.single k 1)) (i.succAbove i_1) -/ simp
def pj (f : Space → ℝ) (ψ : Cf (n+1) → ℝ) (i) (x : Cf (n+1)) := f (x i)*∫ y, f y*ψ (Function.update x i y)
def mo (f : Space → ℝ) (ψ : Cf (n+1) → ℝ) (i z) := ∫ y, f y*ψ (ins i z y)
variable {f : Space → ℝ}
lemma pj_i (i z y) : pj f ψ i (ins i z y)=f y*mo f ψ i z := by simp [pj,mo]
lemma mo_i (o : Orb f) (h : Test ψ) (i) : Integrable fun z => mo f ψ i z^2 := by
  have := o.c; have := h.s.continuous
  --> this✝ : Continuous f;  this : Continuous ψ
  have c : Continuous fun p : Cf n × Space => f p.2*ψ (ins i p.1 p.2) := by unfold ins; /-> ⊢ Continuous fun p => f p.2 * ψ (i.insertNth p.2 p.1) -/ fun_prop
  refine (((hm h.L.integrable_sq).sl i).mul (∫ x, f x*f x)).i.mono' (c.stronglyMeasurable.integral_prod_right'.pow 2).aestronglyMeasurable (.of_forall fun z => ?_)
  --> z : Cf n  ⊢ ‖mo f ψ i z ^ 2‖ ≤ (∫ (x : Space), f x * f x) * ∫ (y : Space), ψ (ins i z y) ^ 2
  have := discrim_le_zero (a:=∫ x, f x*f x) (b:=2*mo f ψ i z) (c:=∫ y, ψ (ins i z y)^2) fun t => by
    --> t : ℝ
    --> ⊢ 0 ≤ (∫ (x : Space), f x * f x) * (t * t) + 2 * mo f ψ i z * t + ∫ (y : Space), ψ (ins i z y) ^ 2
    have := ((((hm o.i).mul (t*t)).add (((h.sl i z).m o.c).mul (2*t))).add (h.sl i z).sq.i).nn fun y => by linarith [sq_nonneg (t*f y+ψ (ins i z y))]
    --> this : 0 ≤ ((t * t * ∫ (x : Space), f x * f x) + 2 * t * ∫ (x : Space), f x * ψ (ins i z x)) + ∫ (x : Space), ψ (ins i z x) ^ 2
    unfold mo; /-> ⊢ 0 ≤ … + (2 * ∫ (y : Space), f y * ψ (ins i z y)) * t + ∫ (y : Space), ψ (ins i z y) ^ 2 -/ linarith
  --> this : discrim (∫ (x : Space), f x * f x) (2 * mo f ψ i z) (∫ (y : Space), ψ (ins i z y) ^ 2) ≤ 0
  rw [norm_of_nonneg (sq_nonneg _)]; unfold discrim at this; /-> this : (2 * mo f ψ i z) ^ 2 - (4 * ∫ (x : Space), f x * f x) * ∫ (y : Space), ψ (ins i z y) ^ 2 ≤ 0  ⊢ mo f ψ i z ^ 2 ≤ (∫ (x : Space), f x * f x) * ∫ (y : Space), ψ (ins i z y) ^ 2 -/ linarith
lemma pauli (o : Orb f) (h : Test ψ) (N : ∫ x, ψ x^2=1) (s : Finset (Fin (n+1))) (A : ∀ i ∈ s, ∀ j ∈ s, i≠j → ∀ x, ψ (x ∘ Equiv.swap i j)= -ψ x) : ∑ i ∈ s, ∫ z, mo f ψ i z^2 ≤ ∫ x, f x*f x := by
  have := o.c; have := h.s.continuous
  --> this✝ : Continuous f;  this : Continuous ψ
  have a (i) : HI (fun x => pj f ψ i x*pj f ψ i x) ((∫ x, f x*f x)*∫ z, mo f ψ i z^2) := unsl i (((hm o.i).prod (hm (mo_i o h i))).c (fun p => by rw [pj_i]; ring) rfl)
  have L (i) : MemLp (pj f ψ i) 2 := by
    have c : Continuous fun p : Cf (n+1) × Space => f p.2*ψ (Function.update p.1 i p.2) := by fun_prop
    exact l2 (Measurable.mul (by fun_prop) c.stronglyMeasurable.integral_prod_right'.measurable) (a i).i
  have e (i) {g} (l : MemLp g 2) : HI (fun x => pj f ψ i x*g x) (∫ z, mo f ψ i z*mo f g i z) := by
    have I : Integrable fun x => pj f ψ i x*g x := (L i).integrable_mul l
    refine ⟨I,?_⟩; rw [← ((hm I).sl i).e]; congr 1; funext z
    --> z : Cf n  ⊢ ∫ (y : Space), pj f ψ i (ins i z y) * g (ins i z y) = mo f ψ i z * mo f g i z
    simp only [pj_i,mul_comm _ (mo f ψ i z),mul_assoc,integral_const_mul]; /-> ⊢ mo f ψ i z * ∫ (a : Space), f a * g (ins i z a) = mo f ψ i z * mo f g i z -/ rfl
  have b (i) (hi : i ∈ s) (j) (hj : j ∈ s) : HI (fun x => pj f ψ i x*pj f ψ j x) (if i=j then (∫ x, f x*f x)*∫ z, mo f ψ i z^2 else 0) := by
    split_ifs with E
    --> E : i = j
    --> ⊢ HI (fun x => pj f ψ i x * pj f ψ j x) ((∫ (x : Space), f x * f x) * ∫ (z : Cf n), mo f ψ i z ^ 2)
    · subst E; /-> hj : i ∈ s  ⊢ HI (fun x => pj f ψ i x * pj f ψ i x) ((∫ (x : Space), f x * f x) * ∫ (z : Cf n), mo f ψ i z ^ 2) -/ exact a i
    --> E : ¬i = j  ⊢ HI (fun x => pj f ψ i x * pj f ψ j x) 0
    have Z (x : Cf (n+1)) : ∫ y, f y*pj f ψ j (Function.update x i y)=0 := by
      let U (p : Space × Space) := Function.update (Function.update x i p.1) j p.2
      have cU : Continuous U := by fun_prop
      have C : IsClosedEmbedding U := Function.LeftInverse.isClosedEmbedding (f:=fun x : Cf (n+1) => (x i,x j)) (fun p => by simp [U,E]) (by fun_prop) cU
      have I : Integrable (fun p : Space × Space => f p.1*f p.2*ψ (U p)) (volume.prod volume) := Continuous.integrable_of_hasCompactSupport (by fun_prop) (h.k.comp_isClosedEmbedding C).mul_left
      have S := integral_integral_swap (f:=fun y w => f y*f w*ψ (U (y,w))) I
      --> S : ∫ (x : Space), ∫ (y : Space), f x * f y * ψ (U (x, y)) ∂volume ∂volume = ∫ (y : Space), ∫ (x : Space), f x * f y * ψ (U (x, y)) ∂volume ∂volume
      have T : ∫ w, ∫ y, f y*f w*ψ (U (y,w))= -∫ y, ∫ w, f y*f w*ψ (U (y,w)) := by
        simp only [← integral_neg]; congr 1; funext y; congr 1; funext w
        --> y w : Space  ⊢ f w * f y * ψ (U (w, y)) = -(f y * f w * ψ (U (y, w)))
        rw [show U (w,y)=U (y,w) ∘ Equiv.swap i j by funext k; simp only [U,Function.comp,Function.update_apply,Equiv.swap_apply_def]; clear * - E; grind,A i hi j hj E]; /-> ⊢ f w * f y * -ψ (U (y, w)) = -(f y * f w * ψ (U (y, w))) -/ ring
      have z : ∫ y, ∫ w, f y*f w*ψ (U (y,w))=0 := by linarith
      simp only [mul_assoc,integral_const_mul,U] at z
      --> z : ∫ (y : Space), f y * ∫ (a : Space), f a * ψ (Function.update (Function.update x i y) j a) = 0
      simp only [pj,Function.update_of_ne (Ne.symm E),mul_left_comm _ (f (x j)),integral_const_mul,z,mul_zero]
    have Y (z) : mo f (pj f ψ j) i z=0 := by simpa [mo] using Z (ins i z 0)
    simpa [Y] using e i (L j)
  have B := bil s (fun _ => 1) (fun _ => 1) b
  --> B : HI (fun x => (∑ i ∈ s, 1 * pj f ψ i x) * ∑ i ∈ s, 1 * pj f ψ i x) (∑ i ∈ s, ∑ j ∈ s, 1 * 1 * if i = j then (∫ (x : Space), f x * f x) * ∫ (z : Cf n), mo f ψ i z ^ 2 else 0)
  simp +contextual only [one_mul,sum_ite_eq,if_true,← mul_sum] at B
  --> B : HI (fun x => (∑ x_1 ∈ s, pj f ψ x_1 x) * ∑ x_1 ∈ s, pj f ψ x_1 x) ((∫ (x : Space), f x * f x) * ∑ i ∈ s, ∫ (z : Cf n), mo f ψ i z ^ 2)
  have C := HM.sum s fun i _ => e i h.L
  --> C : HI (fun x => ∑ i ∈ s, pj f ψ i x * ψ x) (∑ i ∈ s, ∫ (z : Cf n), mo f ψ i z * mo f ψ i z)
  simp only [← pow_two,← sum_mul] at C
  --> C : HI (fun x => (∑ i ∈ s, pj f ψ i x) * ψ x) (∑ x ∈ s, ∫ (z : Cf n), mo f ψ x z ^ 2)
  generalize (∑ i ∈ s, ∫ z, mo f ψ i z^2)=t at *
  --> t : ℝ
  --> B : HI (fun x => (∑ x_1 ∈ s, pj f ψ x_1 x) * ∑ x_1 ∈ s, pj f ψ x_1 x) ((∫ (x : Space), f x * f x) * t)
  --> C : HI (fun x => (∑ i ∈ s, pj f ψ i x) * ψ x) t  ⊢ t ≤ ∫ (x : Space), f x * f x
  have l := (C.mul (2*t)).le (B.add ((hm h.L.integrable_sq).mul (t^2))) fun x => by linarith [sq_nonneg (t*ψ x-∑ i ∈ s, pj f ψ i x)]
  --> l : 2 * t * t ≤ (∫ (x : Space), f x * f x) * t + t ^ 2 * ∫ (x : Cf (n + 1)), ψ x ^ 2
  rw [N] at l; have p := (hm o.i).nn fun _ => mul_self_nonneg _
  --> l : 2 * t * t ≤ (∫ (x : Space), f x * f x) * t + t ^ 2 * 1;  p : 0 ≤ ∫ (x : Space), f x * f x
  nlinarith only [l,p]
end
section
open Numerics
lemma half (f : Fin 9 → Fin 9 → ℝ) (h : ∀ i j, f i j=f j i) : ∑ i, ∑ j, f i j=2*∑ i, ∑ j ∈ Iio i, f i j+∑ i, f i i := …  -- left out, as it's much like another proof
lemma coul (x : Cf 9) : coulomb nuclei x=∑ i, ∑ j ∈ Iio i, 1/‖x i-x j‖-∑ i, VN (x i) := by
  have e (f) : sp f=!₂[f 0,f 1,f 2] := by ext k; /-> k : Fin 3  ⊢ (sp f).ofLp k = !₂[f 0, f 1, f 2].ofLp k -/ fin_cases k <;> rfl
  rw [coulomb,sum_sub_distrib]; congr 1; refine sum_congr rfl fun i _ => ?_
  --> i : Fin 9;  x✝ : i ∈ univ  ⊢ (List.map (fun n => n.1 / ‖x i - n.2‖) nuclei).sum = VN (x i)
  simp only [VN,e]
  --> ⊢ … = ∑ x_1 ∈ range 5, Z x_1 * (1 / ‖x i - !₂[RN x_1 0, RN x_1 1, RN x_1 2]‖)
  norm_num [nuclei,sum_range_succ,Z,RN,add_assoc,pick,div_eq_mul_inv]
lemma ons (H : Facts) (x : Cf 9) (d : ∀ i j, j≠i → x i≠x j) : 9*mu-EB-∑ i, VW (x i) ≤ coulomb nuclei x := by
  choose s p h using fun i => (pw H (x i)).1
  --> s : Fin 9 → ℝ;  p : ∀ (i : Fin 9), s i > 0
  --> h : ∀ (i : Fin 9), ∑ j ∈ range 5, Z j * (1 / max ‖x i - sp (RN j)‖ r0) + mu - ∑ j ∈ range N, A j * rexp (-ds (x i) (sp (R j)) / v j) ≤ ∑ j ∈ range Q, q j * K (s i + bv j) (ds (x i) (sp (bR j))) - K (s i + s i) 0 / 2
  have k := K_psd (s:=(univ : Finset (Fin 9)).disjSum (range Q)) (v:=Sum.elim s bv) (by
    --> ⊢ ∀ i ∈ univ.disjSum (range Q), 0 < Sum.elim s bv i
    rintro (i|j) h; exact p i; exact (H.2.1 j (mem_range.1 (inr_mem_disjSum.1 h))).1) (Sum.elim x fun j => sp (bR j)) (Sum.elim (fun _ => -1) q)
  --> k : 0 ≤ ∑ i ∈ univ.disjSum (range Q), ∑ j ∈ univ.disjSum (range Q), Sum.elim (fun x => -1) q i * Sum.elim (fun x => -1) q j * K (Sum.elim s bv i + Sum.elim s bv j) (ds (Sum.elim x (fun j => sp (bR j)) i) (Sum.elim x (fun j => sp (bR j)) j))
  simp only [sum_disjSum,Sum.elim_inl,Sum.elim_inr,sum_add_distrib,ds_sp,neg_mul,mul_neg,neg_neg,one_mul,mul_one,sum_neg_distrib] at k
  --> k : 0 ≤ -(-∑ x_1, ∑ x_2, K (s x_1 + s x_2) (ds (x x_1) (x x_2)) + ∑ x_1 ∈ range Q, ∑ x_2, q x_1 * K (bv x_1 + s x_2) (ds (sp (bR x_1)) (x x_2))) + (-∑ x_1, ∑ x_2 ∈ range Q, q x_2 * K (s x_1 + bv x_2) (ds (x x_1) (sp (bR x_2))) + ∑ x ∈ range Q, ∑ x_1 ∈ range Q, q x * q x_1 * K (bv x + bv x_1) (∑ k ∈ range 3, (bR x k - bR x_1 k) ^ 2))
  have e : ∑ j ∈ range Q, ∑ i, q j*K (bv j+s i) (ds (sp (bR j)) (x i))=∑ i, ∑ j ∈ range Q, q j*K (s i+bv j) (ds (x i) (sp (bR j))) := by
    rw [sum_comm]; /-> ⊢ ∑ y, ∑ x_1 ∈ range Q, q x_1 * K (bv x_1 + s y) (ds (sp (bR x_1)) (x y)) = … -/ exact sum_congr rfl fun _ _ => sum_congr rfl fun _ _ => by rw [add_comm,ds_c]
  rw [e,half _ fun i j => by rw [add_comm,ds_c]] at k
  --> k : 0 ≤ -(-(2 * ∑ i, ∑ j < i, K (s i + s j) (ds (x i) (x j)) + ∑ i, K (s i + s i) (ds (x i) (x i))) + ∑ i, ∑ j ∈ range Q, q j * K (s i + bv j) (ds (x i) (sp (bR j)))) + …
  have l : ∑ i, ∑ j ∈ Iio i, K (s i+s j) (ds (x i) (x j)) ≤ ∑ i, ∑ j ∈ Iio i, 1/‖x i-x j‖ := sum_le_sum fun i _ => sum_le_sum fun j hj => by
    --> i : Fin 9;  x✝ : i ∈ univ;  j : Fin 9;  hj : j ∈ Iio i
    --> ⊢ K (s i + s j) (ds (x i) (x j)) ≤ 1 / ‖x i - x j‖
    rw [ds_eq]; /-> ⊢ K (s i + s j) (‖x i - x j‖ ^ 2) ≤ 1 / ‖x i - x j‖ -/ exact K_le (add_pos (p i) (p j)) (norm_pos_iff.2 (sub_ne_zero.2 (d i j (mem_Iio.1 hj).ne)))
  have m := sum_le_sum (s:=univ) fun i _ => h i
  --> m : ∑ i, (∑ j ∈ range 5, Z j * (1 / max ‖x i - sp (RN j)‖ r0) + mu - ∑ j ∈ range N, A j * rexp (-ds (x i) (sp (R j)) / v j)) ≤ ∑ i, (∑ j ∈ range Q, q j * K (s i + bv j) (ds (x i) (sp (bR j))) - K (s i + s i) 0 / 2)
  have z (y) : ds y y=0 := by simp [ds]
  simp only [z] at k
  --> k : 0 ≤ -(-(… + ∑ x, K (s x + s x) 0) + …) + …
  simp only [coul,VW,EB,sum_add_distrib,sum_sub_distrib,← sum_div,sum_const,card_univ,Fintype.card_fin,nsmul_eq_mul,Nat.cast_ofNat] at m ⊢
  --> m : ∑ x_1, ∑ j ∈ range 5, Z j * (1 / max ‖x x_1 - sp (RN j)‖ r0) + 9 * mu - ∑ x_1, ∑ j ∈ range N, A j * rexp (-ds (x x_1) (sp (R j)) / v j) ≤ ∑ x_1, ∑ j ∈ range Q, q j * K (s x_1 + bv j) (ds (x x_1) (sp (bR j))) - (∑ i, K (s i + s i) 0) / 2
  --> ⊢ 9 * mu - (∑ i ∈ range Q, ∑ j ∈ range Q, q i * q j * K (bv i + bv j) (∑ k ∈ range 3, (bR i k - bR j k) ^ 2)) / 2 - (∑ x_1, VN (x x_1) - ∑ x_1, ∑ j ∈ range 5, Z j * (1 / max ‖x x_1 - sp (RN j)‖ r0) + ∑ x_1, ∑ j ∈ range N, A j * rexp (-ds (x x_1) (sp (R j)) / v j)) ≤ ∑ i, ∑ j < i, 1 / ‖x i - x j‖ - ∑ x_1, VN (x x_1)
  linarith
variable {ψ : Cf 9 → ℝ}
lemma VN_i (h : Test ψ) (i) : Integrable fun x : Cf 9 => VN (x i)*ψ x^2 :=
  loc_int h.s.continuous h.k (V:=fun x : Cf 9 => VN (x i)) (g:=fun x : Cf 9 => ∏ k, ga 1 0 (x k)) (continuous_finset_prod _ fun k _ => (ga_c 1 0).comp (continuous_apply k)) (fun x => (prod_pos (f:=fun k => ga 1 0 (x k)) fun _ _ => G_pos one_pos _).ne') (pr1 (n:=8) (f:=fun _ => ga 1 0) (a:=fun _ => 1) (fun _ => ga_1 one_pos 0) i (V:=VN) ((HM.sum (range 5) fun j _ => (ga_V one_pos 0 (sp (RN j))).mul (Z j)).c (fun x => by rw [VN,mul_sum]; sring) rfl)).i
lemma co_i (h : Test ψ) : Integrable fun x => coulomb nuclei x*ψ x^2 := by
  have a (i j : Fin 9) (e : j≠i) : Integrable fun x : Cf 9 => 1/‖x i-x j‖*ψ x^2 := loc_int h.s.continuous h.k (V:=fun x : Cf 9 => 1/‖x i-x j‖) (g:=fun x : Cf 9 => ∏ k, ga 1 0 (x k)) (continuous_finset_prod _ fun k _ => (ga_c 1 0).comp (continuous_apply k)) (fun x => (prod_pos (f:=fun k => ga 1 0 (x k)) fun _ _ => G_pos one_pos _).ne') (pr2 (n:=7) (f:=fun _ => ga 1 0) (a:=fun _ => 1) (fun _ => ga_1 one_pos 0) e (ga_E one_pos one_pos 0 0)).i
  exact (((HM.all fun i => HM.sum (Iio i) fun j hj => hm (a i j (mem_Iio.1 hj).ne)).sub (HM.all fun i => hm (VN_i h i))).c (fun x => by simp only [coul,sub_mul,sum_mul]) rfl).i
lemma VW_i (h : Test ψ) (i) : Integrable fun x : Cf 9 => VW (x i)*ψ x^2 := by
  have c : Continuous fun y => ∑ j ∈ range N, A j*exp (-ds y (sp (R j))/v j)-∑ j ∈ range 5, Z j*(1/max ‖y-sp (RN j)‖ r0) := Continuous.sub (by unfold ds; fun_prop) (continuous_finset_sum _ fun j _ => continuous_const.mul (cap_c _ r0p))
  have I := (((c.comp (continuous_apply i)).mul h.s.continuous).mul h.s.continuous).integrable_of_hasCompactSupport (μ:=volume) h.k.mul_left
  --> I : Integrable (((fun y => ∑ j ∈ range N, A j * rexp (-ds y (sp (R j)) / v j) - ∑ j ∈ range 5, Z j * (1 / max ‖y - sp (RN j)‖ r0)) ∘ fun p => p i) * ψ * ψ) volume
  exact (((hm (VN_i h i)).add (hm I)).c (fun x => by simp only [VW,Function.comp,Pi.mul_apply]; ring) rfl).i
def e1 (ψ : Cf 9 → ℝ) (i) := (∑ k, ∫ x, PD ψ i k x^2)/2-∫ x : Cf 9, VW (x i)*ψ x^2
lemma grp (H : Facts) (h : Test ψ) (o : ∫ x, ψ x^2=1) (s : Finset (Fin 9)) {n} (c : s.card=n) (hn : n<7) (a : ∀ i ∈ s, ∀ j ∈ s, i≠j → ∀ x, ψ (x ∘ Equiv.swap i j)= -ψ x) : LS n ≤ n*mu+∑ i ∈ s, e1 ψ i := by
  have O (k) : Orb (fo k) := ⟨fo_c k,(fo_S H k k).i⟩
  have b (i) : -de n-∑ k ∈ range NF, (1-dd n k)*∫ z, mo (fo k) ψ i z^2 ≤ e1 ψ i := by
    have u := ((hm (VW_i h i)).sl i).le ((((HM.all fun k => hm (h.D i k).L.integrable_sq).sl i).div 2).add (HM.sum (range NF) fun k _ => hm (mo_i (O k) h i))) fun z => by
      --> z : Cf 8
      --> ⊢ ∫ (y : Space), VW (ins i z y i) * ψ (ins i z y) ^ 2 ≤ (∫ (y : Space), ∑ i_1, PD ψ i i_1 (ins i z y) ^ 2) / 2 + ∑ i_1 ∈ range NF, mo (fo i_1) ψ i z ^ 2
      have := one_body H (h.sl i z)
      --> this : ∫ (x : Space), VW x * ψ (ins i z x) ^ 2 ≤ (TT fun y => ψ (ins i z y)) / 2 + ∑ k ∈ range NF, (∫ (x : Space), fo k x * ψ (ins i z x)) ^ 2
      rw [← (h.sl i z).t.e] at this
      --> this : … ≤ (∫ (x : Space), ∑ k, pd (fun y => ψ (ins i z y)) k x ^ 2) / 2 + …
      simpa only [pd_sl h.s,ins_s,mo] using this
    --> u : ∫ (x : Cf 9), VW (x i) * ψ x ^ 2 ≤ (∑ i_1, ∫ (x : Cf 9), PD ψ i i_1 x ^ 2) / 2 + ∑ i_1 ∈ range NF, ∫ (x : Cf 8), mo (fo i_1) ψ i x ^ 2
    have w := (HM.sum (range NF) fun k _ => (hm (mo_i (O k) h i)).mul (dd n k)).le (((hm h.L.integrable_sq).sl i).mul (de n)) fun z => bessel H (h.sl i z) hn
    --> w : ∑ i_1 ∈ range NF, dd n i_1 * ∫ (x : Cf 8), mo (fo i_1) ψ i x ^ 2 ≤ de n * ∫ (x : Cf 9), ψ x ^ 2
    rw [o] at w; simp only [e1,sub_mul,one_mul,sum_sub_distrib]; /-> w : ∑ i_1 ∈ range NF, dd n i_1 * ∫ (x : Cf 8), mo (fo i_1) ψ i x ^ 2 ≤ de n * 1  ⊢ -de n - ((∑ x ∈ range NF, ∫ (z : Cf 8), mo (fo x) ψ i z ^ 2) - ∑ x ∈ range NF, dd n x * ∫ (z : Cf 8), mo (fo x) ψ i z ^ 2) ≤ (∑ k, ∫ (x : Cf 9), PD ψ i k x ^ 2) / 2 - ∫ (x : Cf 9), VW (x i) * ψ x ^ 2 -/ linarith
  have d := sum_le_sum (s:=s) fun i _ => b i
  --> d : ∑ i ∈ s, (-de n - ∑ k ∈ range NF, (1 - dd n k) * ∫ (z : Cf 8), mo (fo k) ψ i z ^ 2) ≤ ∑ i ∈ s, e1 ψ i
  rw [sum_sub_distrib,sum_comm] at d; simp only [← mul_sum,sum_const,c,nsmul_eq_mul] at d
  --> d : ↑n * -de n - ∑ x ∈ range NF, (1 - dd n x) * ∑ i ∈ s, ∫ (z : Cf 8), mo (fo x) ψ i z ^ 2 ≤ ∑ i ∈ s, e1 ψ i
  have e := srl (n:=NF) fun k hk => mul_le_mul_of_nonneg_left (pauli (O k) h o s a) (sub_nonneg.2 ((H.2.2.2.2.2.1 n hn).2.1 k hk))
  --> e : ∑ j ∈ range NF, (1 - dd n j) * ∑ i ∈ s, ∫ (z : Cf 8), mo (fo j) ψ i z ^ 2 ≤ ∑ j ∈ range NF, (1 - dd n j) * ∫ (x : Space), fo j x * fo j x
  simp only [(fo_S H _ _).e] at e; unfold LS; /-> e : … ≤ ∑ x ∈ range NF, (1 - dd n x) * FF x x  ⊢ ↑n * (mu - de n) - ∑ k ∈ range NF, (1 - dd n k) * FF k k ≤ ↑n * mu + ∑ i ∈ s, e1 ψ i -/ linarith
def sy (n) := (molecule 9 n nuclei).restrict fun ψ => PureSpin n ψ
def ed (ψ : Cf 9 → ℝ) (x) := (∑ i, ∑ k, PD ψ i k x^2)/2+coulomb nuclei x*ψ x^2
lemma ed_i (h : Test ψ) : HI (ed ψ) ((∑ i, ∑ k, ∫ x, PD ψ i k x^2)/2+∫ x, coulomb nuclei x*ψ x^2) := ((HM.all fun i => HM.all fun k => hm (h.D i k).L.integrable_sq).div 2).add (hm (co_i h))
lemma en {n} (h : (sy n).IsState ψ) : (sy n).energy ψ=(∫ x, ed ψ x)+nuclearRepulsion nuclei := by
  have t : Test ψ := ⟨h.1,h.2.1⟩
  exact (((hm (ed_i t).i).add ((hm t.L.integrable_sq).mul (nuclearRepulsion nuclei))).c (fun x => by simp only [ed,sy,molecule,Particles.restrict,kinetic,PD,← sum_div]; ring) (by rw [h.2.2.2,mul_one])).e
lemma low (H : Facts) {n} (hn : n=5 ∨ n=6) : LS n+LS (9-n)-EB+nuclearRepulsion nuclei ∈ lowerBounds ((sy n).energy '' {ψ | (sy n).IsState ψ}) := by
  rintro _ ⟨ψ,h,rfl⟩
  --> ψ : (Fin 9 → Space) → ℝ;  h : ψ ∈ {ψ | (sy n).IsState ψ}
  --> ⊢ LS n + LS (9 - n) - EB + nuclearRepulsion nuclei ≤ (sy n).energy ψ
  have t : Test ψ := ⟨h.1,h.2.1⟩
  have a := grp H t h.2.2.2 (univ.filter fun i => i.val< n) (n:=n) (by rcases hn with rfl|rfl <;> decide) (by omega) fun i hi j hj e => h.2.2.1.1 i j e (iff_of_true (mem_filter.1 hi).2 (mem_filter.1 hj).2)
  --> a : LS n ≤ ↑n * mu + ∑ i with ↑i < n, e1 ψ i
  have b := grp H t h.2.2.2 (univ.filter fun i => ¬i.val< n) (n:=9-n) (by rcases hn with rfl|rfl <;> decide) (by omega) fun i hi j hj e => h.2.2.1.1 i j e (iff_of_false (mem_filter.1 hi).2 (mem_filter.1 hj).2)
  --> b : LS (9 - n) ≤ ↑(9 - n) * mu + ∑ i with ¬↑i < n, e1 ψ i
  have c := sum_filter_add_sum_filter_not univ (fun i : Fin 9 => i.val< n) (e1 ψ)
  --> c : ∑ x with ↑x < n, e1 ψ x + ∑ x with ¬↑x < n, e1 ψ x = ∑ x, e1 ψ x
  conv_rhs at c => simp only [e1,sum_sub_distrib,← sum_div]
  --> c : … = (∑ i, ∑ k, ∫ (x : Cf 9), PD ψ i k x ^ 2) / 2 - ∑ x, ∫ (x_1 : Cf 9), VW (x_1 x) * ψ x_1 ^ 2
  have I := ((hm t.L.integrable_sq).mul (9*mu-EB)).sub (HM.all fun i => hm (VW_i t i))
  --> I : HI (fun x => (9 * mu - EB) * ψ x ^ 2 - ∑ i, VW (x i) * ψ x ^ 2) (((9 * mu - EB) * ∫ (x : Cf 9), ψ x ^ 2) - ∑ i, ∫ (x : Cf 9), VW (x i) * ψ x ^ 2)
  have D : ∀ᵐ x : Cf 9, ∀ i j, j≠i → x i≠x j := by simp only [ae_all_iff]; /-> ⊢ ∀ (i i_1 : Fin 9), i_1 ≠ i → ∀ᵐ (a : Cf 9), a i ≠ a i_1 -/ exact fun i j e => ae_dis e
  have l := integral_mono_ae I.i (co_i t) (D.mono fun x d => by simp only [← sum_mul,← sub_mul]; /-> x : Cf 9;  d : ∀ (i j : Fin 9), j ≠ i → x i ≠ x j  ⊢ (9 * mu - EB - ∑ i, VW (x i)) * ψ x ^ 2 ≤ coulomb nuclei x * ψ x ^ 2 -/ exact mul_le_mul_of_nonneg_right (ons H x d) (sq_nonneg _))
  --> l : ∫ (x : Cf 9), (9 * mu - EB) * ψ x ^ 2 - ∑ i, VW (x i) * ψ x ^ 2 ≤ ∫ (x : Cf 9), coulomb nuclei x * ψ x ^ 2
  rw [I.e,h.2.2.2] at l; rw [en h,(ed_i t).e]; rw [Nat.cast_sub (by omega)] at b; push_cast at b; /-> b : LS (9 - n) ≤ (9 - ↑n) * mu + ∑ i with ¬↑i < n, e1 ψ i;  l : (9 * mu - EB) * 1 - ∑ i, ∫ (x : Cf 9), VW (x i) * ψ x ^ 2 ≤ ∫ (x : Cf 9), coulomb nuclei x * ψ x ^ 2  ⊢ … ≤ ((∑ i, ∑ k, ∫ (x : Cf 9), PD ψ i k x ^ 2) / 2 + ∫ (x : Fin 9 → Space), coulomb nuclei x * ψ x ^ 2) + nuclearRepulsion nuclei -/ linarith
lemma up0 (H : Facts) {n} (hn : n=5 ∨ n=6) (a : (sy n).Allowed ψ) (b : Cf 9 → ℝ) (s : ∀ x i j, b (x ∘ Equiv.swap i j)=b x) (t : Test fun x => b x*ψ x) (p : 0<∫ x, (b x*ψ x)^2) : LS n+LS (9-n)-EB+nuclearRepulsion nuclei ≤ (sy n).groundEnergy ∧ (sy n).groundEnergy ≤ (∫ x, ed (fun x => b x*ψ x) x)/(∫ x, (b x*ψ x)^2)+nuclearRepulsion nuclei := by
  obtain ⟨c,C⟩ : ∃ c : ℝ, c^2=(∫ x, (b x*ψ x)^2)⁻¹ := ⟨_,sq_sqrt (inv_pos.2 p).le⟩
  have h : (sy n).IsState fun x => c*(b x*ψ x) := ⟨contDiff_const.mul t.s,t.k.mul_left,⟨fun i j e f x => by simp only [s,a.1 i j e f,mul_neg],fun j e x => by simp only [s,← mul_sum,← a.2 j e x]⟩,by simp only [mul_pow c,integral_const_mul,C,inv_mul_cancel₀ p.ne']⟩
  refine ⟨le_csInf ⟨_,_,h,rfl⟩ (low H hn),(csInf_le ⟨_,low H hn⟩ ⟨_,h,rfl⟩).trans_eq ?_⟩
  --> ⊢ ((sy n).energy fun x => c * (b x * ψ x)) = …
  rw [en h,div_eq_inv_mul,← C,← integral_const_mul]; congr 2; funext x
  --> x : Cf 9  ⊢ ed (fun x => c * (b x * ψ x)) x = c ^ 2 * ed (fun x => b x * ψ x) x
  simp only [ed,PD,fderiv_const_mul (t.s.differentiable (by simp) x) c,ContinuousLinearMap.smul_apply,smul_eq_mul,mul_pow c,← mul_sum]; /-> ⊢ (c ^ 2 * ∑ i, ∑ i_1, (fderiv ℝ (fun x => b x * ψ x) x) (Pi.single i (EuclideanSpace.single i_1 1)) ^ 2) / 2 + coulomb nuclei x * (c ^ 2 * (b x * ψ x) ^ 2) = c ^ 2 * ((∑ i, ∑ k, (fderiv ℝ (fun x => b x * ψ x) x) (Pi.single i (EuclideanSpace.single k 1)) ^ 2) / 2 + coulomb nuclei x * (b x * ψ x) ^ 2) -/ ring
end
lemma cut {g F : Cf 9 → ℝ} (h : Test g) (I : Integrable F) : ∃ e : ℝ → ℝ, Continuous e ∧ e 0=g 0*(∫ x, F x) ∧ ∀ t : ℝ, HI (fun x => g (t • x)*F x) (e t) := by
  have c := h.s.continuous
  --> c : Continuous g
  obtain ⟨C,b⟩ := h.k.exists_bound_of_continuous c
  --> C : ℝ;  b : ∀ (x : Cf 9), ‖g x‖ ≤ C
  have i (t : ℝ) : Integrable fun x => g (t • x)*F x := I.bdd_mul (Continuous.aestronglyMeasurable (by fun_prop)) (.of_forall fun x => b _)
  exact ⟨_,continuous_of_dominated (fun t => (i t).1) (fun t => .of_forall fun x => by rw [norm_mul]; exact mul_le_mul_of_nonneg_right (b _) (norm_nonneg _)) (I.norm.const_mul C) (.of_forall fun x => by fun_prop),by simp [integral_const_mul],fun t => hm (i t)⟩
lemma bump : ∃ B : Cf 9 → ℝ, Test B ∧ B 0=1 ∧ ∀ x i j, B (x ∘ Equiv.swap i j)=B x := …  -- left out, as it's much like another proof
lemma up1 (H : Facts) {n} (hn : n=5 ∨ n=6) {ψ : Cf 9 → ℝ} (a : (sy n).Allowed ψ) (s : ContDiff ℝ (⊤:ℕ∞) ψ) {C V} (p : 0<C) (o : HI (fun x => ψ x^2) C) (v : HI (fun x => coulomb nuclei x*ψ x^2) V) (T : ∀ i k, Integrable fun x => PD ψ i k x^2) : Numerics.LS n+Numerics.LS (9-n)-Numerics.EB+nuclearRepulsion nuclei ≤ (sy n).groundEnergy ∧ (sy n).groundEnergy ≤ ((∑ i, ∑ k, ∫ x, PD ψ i k x^2)/2+V)/C+nuclearRepulsion nuclei := by
  obtain ⟨B,b,b0,bs⟩ := bump
  --> B : Cf 9 → ℝ;  b : Test B;  b0 : B 0 = 1
  --> bs : ∀ (x : Fin 9 → Space) (i j : Fin 9), B (x ∘ ⇑(Equiv.swap i j)) = B x
  have M {f g : Cf 9 → ℝ} (h : Test f) (k : Test g) : Test fun x => f x*g x := ⟨h.s.mul k.s,k.k.mul_left⟩
  have X (i k) : Integrable fun x => PD ψ i k x*ψ x := ((memLp_two_iff_integrable_sq ((s.continuous_fderiv (by simp)).clm_apply continuous_const).aestronglyMeasurable).2 (T i k)).integrable_mul ((memLp_two_iff_integrable_sq s.continuous.aestronglyMeasurable).2 o.i)
  obtain ⟨f1,c1,z1,h1⟩ := cut (M b b) o.i
  --> f1 : ℝ → ℝ;  c1 : Continuous f1;  z1 : f1 0 = B 0 * B 0 * ∫ (x : Cf 9), ψ x ^ 2
  --> h1 : ∀ (t : ℝ), HI (fun x => B (t • x) * B (t • x) * ψ x ^ 2) (f1 t)
  obtain ⟨f2,c2,z2,h2⟩ := cut (M b b) v.i
  --> f2 : ℝ → ℝ;  c2 : Continuous f2;  z2 : f2 0 = B 0 * B 0 * ∫ (x : Cf 9), coulomb nuclei x * ψ x ^ 2
  --> h2 : ∀ (t : ℝ), HI (fun x => B (t • x) * B (t • x) * (coulomb nuclei x * ψ x ^ 2)) (f2 t)
  choose f3 c3 z3 h3 using fun i k => cut (M b b) (T i k)
  --> f3 : Fin 9 → Fin 3 → ℝ → ℝ;  c3 : ∀ (i : Fin 9) (k : Fin 3), Continuous (f3 i k)
  --> z3 : ∀ (i : Fin 9) (k : Fin 3), f3 i k 0 = B 0 * B 0 * ∫ (x : Cf 9), PD ψ i k x ^ 2
  --> h3 : ∀ (i : Fin 9) (k : Fin 3) (t : ℝ), HI (fun x => B (t • x) * B (t • x) * PD ψ i k x ^ 2) (f3 i k t)
  choose f4 c4 z4 h4 using fun i k => cut (M b (b.D i k)) (X i k)
  --> f4 : Fin 9 → Fin 3 → ℝ → ℝ;  c4 : ∀ (i : Fin 9) (k : Fin 3), Continuous (f4 i k)
  --> z4 : ∀ (i : Fin 9) (k : Fin 3), f4 i k 0 = B 0 * PD B i k 0 * ∫ (x : Cf 9), PD ψ i k x * ψ x
  --> h4 : ∀ (i : Fin 9) (k : Fin 3) (t : ℝ), HI (fun x => B (t • x) * PD B i k (t • x) * (PD ψ i k x * ψ x)) (f4 i k t)
  choose f5 c5 z5 h5 using fun i k => cut (M (b.D i k) (b.D i k)) o.i
  --> f5 : Fin 9 → Fin 3 → ℝ → ℝ;  c5 : ∀ (i : Fin 9) (k : Fin 3), Continuous (f5 i k)
  --> z5 : ∀ (i : Fin 9) (k : Fin 3), f5 i k 0 = PD B i k 0 * PD B i k 0 * ∫ (x : Cf 9), ψ x ^ 2
  --> h5 : ∀ (i : Fin 9) (k : Fin 3) (t : ℝ), HI (fun x => PD B i k (t • x) * PD B i k (t • x) * ψ x ^ 2) (f5 i k t)
  simp only [b0,one_mul,o.e,v.e] at z1 z2 z3
  --> z1 : f1 0 = C;  z2 : f2 0 = V
  --> z3 : ∀ (i : Fin 9) (k : Fin 3), f3 i k 0 = ∫ (x : Cf 9), PD ψ i k x ^ 2
  let e (t : ℝ) := (∑ i, ∑ k, (f3 i k t+2*t*f4 i k t+t^2*f5 i k t))/2+f2 t
  have E (t : ℝ) : HI (ed fun x => B (t • x)*ψ x) (e t) := (((HM.all fun i => HM.all fun k => ((h3 i k t).add ((h4 i k t).mul (2*t))).add ((h5 i k t).mul (t^2))).div 2).add (h2 t)).c (fun x => by
    --> t : ℝ;  x : Cf 9
    --> ⊢ (∑ i, ∑ i_1, (B (t • x) * B (t • x) * PD ψ i i_1 x ^ 2 + 2 * t * (B (t • x) * PD B i i_1 (t • x) * (PD ψ i i_1 x * ψ x)) + t ^ 2 * (PD B i i_1 (t • x) * PD B i i_1 (t • x) * ψ x ^ 2))) / 2 + B (t • x) * B (t • x) * (coulomb nuclei x * ψ x ^ 2) = ed (fun x => B (t • x) * ψ x) x
    have d : HasFDerivAt (fun x => B (t • x)*ψ x) _ x := ((b.s.differentiable (by simp) (t • x)).hasFDerivAt.comp x ((hasFDerivAt_id x).const_smul t)).mul (s.differentiable (by simp) x).hasFDerivAt
    --> d : HasFDerivAt (fun x => B (t • x) * ψ x) ((B ∘ HSMul.hSMul t) x • fderiv ℝ ψ x + ψ x • fderiv ℝ B (t • x) ∘SL (t • ContinuousLinearMap.id ℝ (Cf 9))) x
    unfold ed; congr 1
    --> ⊢ … = (∑ i, ∑ k, PD (fun x => B (t • x) * ψ x) i k x ^ 2) / 2
    · congr 1; refine sum_congr rfl fun i _ => sum_congr rfl fun k _ => ?_
      --> i : Fin 9;  x✝¹ : i ∈ univ;  k : Fin 3;  x✝ : k ∈ univ
      --> ⊢ B (t • x) * B (t • x) * PD ψ i k x ^ 2 + 2 * t * (B (t • x) * PD B i k (t • x) * (PD ψ i k x * ψ x)) + t ^ 2 * (PD B i k (t • x) * PD B i k (t • x) * ψ x ^ 2) = …
      simp only [PD,d.fderiv]; simp; ring
    --> ⊢ B (t • x) * B (t • x) * (coulomb nuclei x * ψ x ^ 2) = coulomb nuclei x * (fun x => B (t • x) * ψ x) x ^ 2
    ring) rfl
  have t1 := (c1.tendsto' 0 _ z1).mono_left (nhdsWithin_le_nhds (s:={0}ᶜ))
  --> t1 : Tendsto f1 (𝓝[≠] 0) (𝓝 C)
  have t2 := ((show Continuous e by fun_prop).tendsto' 0 ((∑ i, ∑ k, ∫ x, PD ψ i k x^2)/2+V) (by simp [e,z2,z3])).mono_left (nhdsWithin_le_nhds (s:={0}ᶜ))
  --> t2 : Tendsto e (𝓝[≠] 0) (𝓝 ((∑ i, ∑ k, ∫ (x : Cf 9), PD ψ i k x ^ 2) / 2 + V))
  have ev := (t1.eventually (lt_mem_nhds p)).and self_mem_nhdsWithin
  --> ev : ∀ᶠ (x : ℝ) in 𝓝[≠] 0, 0 < f1 x ∧ x ∉ {0}
  have N (t : ℝ) : ∫ x, (B (t • x)*ψ x)^2=f1 t := ((h1 t).c (fun x => by ring) rfl).e
  have U (t : ℝ) (h : 0< f1 t ∧ t≠0) := up0 H hn a (fun x => B (t • x)) (fun x i j => bs (t • x) i j) ⟨(b.s.comp (by fun_prop)).mul s,(b.k.comp_smul h.2).mul_right⟩ (by rw [N]; /-> t : ℝ;  h : 0 < f1 t ∧ t ≠ 0  ⊢ 0 < f1 t -/ exact h.1)
  --> U : ∀ (t : ℝ), 0 < f1 t ∧ t ≠ 0 → Numerics.LS n + Numerics.LS (9 - n) - Numerics.EB + nuclearRepulsion nuclei ≤ (sy n).groundEnergy ∧ (sy n).groundEnergy ≤ ((∫ (x : Cf 9), ed (fun x => B (t • x) * ψ x) x) / ∫ (x : Cf 9), (B (t • x) * ψ x) ^ 2) + nuclearRepulsion nuclei
  simp only [N,(E _).e] at U
  --> U : ∀ (t : ℝ), 0 < f1 t ∧ t ≠ 0 → … ∧ (sy n).groundEnergy ≤ e t / f1 t + nuclearRepulsion nuclei
  obtain ⟨t,h⟩ := ev.exists
  --> t : ℝ;  h : 0 < f1 t ∧ t ∉ {0}
  exact ⟨(U t h).1,ge_of_tendsto ((t2.div t1 p.ne').add_const _) (ev.mono fun t h => (U t h).2)⟩
abbrev Pm := Equiv.Perm (Fin 9)
abbrev smS (n : ℕ) (a b : Fin 9) := a.val< n ↔ b.val< n
def Gd (n : ℕ) : Finset Pm := univ.filter fun σ => ∀ i, smS n (σ i) i
lemma Gd_m {n σ} : σ ∈ Gd n ↔ ∀ i, smS n (σ i) i := by simp only [Gd,mem_filter,mem_univ,true_and]
def sg (σ : Pm) : ℝ := (Equiv.Perm.sign σ : ℤ)
lemma sg2 (σ) : sg σ*sg σ=1 := by rcases Int.units_eq_one_or (Equiv.Perm.sign σ) with h|h <;> simp [sg,h]
def sla (n : ℕ) (f : Fin 9 → Space → ℝ) (x : Cf 9) := ∑ σ ∈ Gd n, sg σ*∏ i, f (σ i) (x i)
def sM (n : ℕ) (f : Fin 9 → Space → ℝ) (x : Cf 9) : Matrix (Fin 9) (Fin 9) ℝ := .of fun i a => if smS n a i then f a (x i) else 0
lemma sla_d (n f x) : sla n f x=(sM n f x).det := by
  rw [← Matrix.det_transpose,Matrix.det_apply',sla,Gd,sum_filter]
  --> ⊢ (∑ a, if ∀ (i : Fin 9), smS n (a i) i then sg a * ∏ i, f (a i) (x i) else 0) = ∑ σ, ↑↑(Equiv.Perm.sign σ) * ∏ i, (sM n f x).transpose (σ i) i
  simp only [Matrix.transpose_apply,sM,Matrix.of_apply,prod_ite_zero,mem_univ,true_implies,mul_ite,mul_zero,sg]
attribute [irreducible] Gd
lemma dsw (A B : Matrix (Fin 9) (Fin 9) ℝ) {i j} (e : i≠j) (h : ∀ k a, A k a=B (Equiv.swap i j k) a) : A.det= -B.det := by
  rw [show A=B.submatrix (Equiv.swap i j) id from Matrix.ext h,Matrix.det_permute,Equiv.Perm.sign_swap e]; /-> ⊢ ↑↑(-1) * B.det = -B.det -/ simp
lemma sla_p (n f) : Pauli n (sla n f) := fun i j e h x => by
  --> ⊢ sla n f (x ∘ ⇑(Equiv.swap i j)) = -sla n f x
  rw [sla_d,sla_d]; refine dsw _ _ e fun k a => ?_
  --> k a : Fin 9  ⊢ sM n f (x ∘ ⇑(Equiv.swap i j)) k a = sM n f x ((Equiv.swap i j) k) a
  simp only [sM,smS,Matrix.of_apply,Function.comp,Equiv.swap_apply_def]; /-> ⊢ (if ↑a < n ↔ ↑k < n then f a (x (if k = i then j else if k = j then i else k)) else 0) = if ↑a < n ↔ ↑(if k = i then j else if k = j then i else k) < n then f a (x (if k = i then j else if k = j then i else k)) else 0 -/ grind
lemma dtr {m} (A L : Matrix (Fin m) (Fin m) ℝ) : ∑ i, (A.updateRow i ((A*L) i)).det=A.det*L.trace := by
  have : (A*L*A.adjugate).trace=A.det*L.trace := by rw [Matrix.trace_mul_cycle,Matrix.adjugate_mul]; simp
  rw [← this]; generalize A*L=B; refine sum_congr rfl fun i _ => ?_
  rw [← Matrix.cramer_transpose_apply,Matrix.cramer_eq_adjugate_mulVec,← Matrix.adjugate_transpose]
  simp [Matrix.mulVec,dotProduct,Matrix.mul_apply,mul_comm]
lemma sla_f (n f) (r : Fin 9 → Fin 9) (h : ∀ a, (r a).val< n) (e : ∀ a, f (r a)=f a) : PureSpin n (sla n f) := fun j hj x => by
  --> ⊢ sla n f x = ∑ i with ↑i < n, sla n f (x ∘ ⇑(Equiv.swap i j))
  let A : Matrix (Fin 9) (Fin 9) ℝ := .of fun i a => if (a.val< n ↔ i.val< n ∨ i=j) then f a (x i) else 0
  let L : Matrix (Fin 9) (Fin 9) ℝ := .of fun b a => if b=r a then (if a.val< n then 0 else 1) else 0
  have m (i a) : (A*L) i a=if ¬a.val< n ∧ (i.val< n ∨ i=j) then f a (x i) else 0 := by
    rw [Matrix.mul_apply,Fintype.sum_eq_single (r a) fun b hb => by simp [L,hb]]
    --> ⊢ A i (r a) * L (r a) a = if ¬↑a < n ∧ (↑i < n ∨ i = j) then f a (x i) else 0
    simp only [A,L,Matrix.of_apply,h,e]; /-> ⊢ ((if True ↔ ↑i < n ∨ i = j then f a (x i) else 0) * if True then if ↑a < n then 0 else 1 else 0) = … -/ grind
  have t := dtr A L
  --> t : ∑ i, (A.updateRow i ((A * L) i)).det = A.det * L.trace
  rw [show L.trace=0 from sum_eq_zero fun a _ => by have := h a; simp only [L,Matrix.diag,Matrix.of_apply]; grind] at t
  --> t : ∑ i, (A.updateRow i ((A * L) i)).det = A.det * 0
  have k (i) : (A.updateRow i ((A*L) i)).det=(if i=j then sla n f x else 0)-(if i.val< n then sla n f (x ∘ Equiv.swap i j) else 0) := by
    split_ifs with a b b
    --> a : i = j;  b : ↑i < n
    --> ⊢ (A.updateRow i ((A * L) i)).det = sla n f x - sla n f (x ∘ ⇑(Equiv.swap i j))
    · omega
    --> a : i = j;  b : ¬↑i < n  ⊢ (A.updateRow i ((A * L) i)).det = sla n f x - 0
    · rw [sub_zero,sla_d]; refine congrArg _ (Matrix.ext fun k c => ?_)
      --> k c : Fin 9  ⊢ A.updateRow i ((A * L) i) k c = sM n f x k c
      simp only [Matrix.updateRow_apply,m]; simp only [A,sM,smS,Matrix.of_apply]; clear * - a b; /-> ⊢ (if k = i then if ¬↑c < n ∧ (↑i < n ∨ i = j) then f c (x i) else 0 else if ↑c < n ↔ ↑k < n ∨ k = j then f c (x k) else 0) = if ↑c < n ↔ ↑k < n then f c (x k) else 0 -/ grind
    --> a : ¬i = j;  b : ↑i < n  ⊢ (A.updateRow i ((A * L) i)).det = 0 - sla n f (x ∘ ⇑(Equiv.swap i j))
    · rw [zero_sub,sla_d]; refine dsw _ _ a fun k c => ?_
      --> k c : Fin 9  ⊢ A.updateRow i ((A * L) i) k c = sM n f (x ∘ ⇑(Equiv.swap i j)) ((Equiv.swap i j) k) c
      simp only [Matrix.updateRow_apply,m]; simp only [A,sM,smS,Matrix.of_apply,Function.comp,Equiv.swap_apply_self]; simp only [Equiv.swap_apply_def]; clear * - a b hj; /-> ⊢ (if k = i then if ¬↑c < n ∧ (↑i < n ∨ i = j) then f c (x i) else 0 else if ↑c < n ↔ ↑k < n ∨ k = j then f c (x k) else 0) = if ↑c < n ↔ ↑(if k = i then j else if k = j then i else k) < n then f c (x k) else 0 -/ grind
    --> a : ¬i = j;  b : ¬↑i < n  ⊢ (A.updateRow i ((A * L) i)).det = 0 - 0
    · rw [sub_zero]; /-> ⊢ (A.updateRow i ((A * L) i)).det = 0 -/ exact Matrix.det_eq_zero_of_row_eq_zero i fun c => by simp [m,a,b]
  simp only [k,sum_sub_distrib,sum_ite_eq',mem_univ,if_true] at t
  --> t : (sla n f x - ∑ x_1, if ↑x_1 < n then sla n f (x ∘ ⇑(Equiv.swap x_1 j)) else 0) = A.det * 0
  rw [sum_filter]; /-> ⊢ sla n f x = ∑ a, if ↑a < n then sla n f (x ∘ ⇑(Equiv.swap a j)) else 0 -/ linarith
lemma two (σ τ : Pm) (i j) (h : ∀ k, k≠i → k≠j → σ k=τ k) : τ=σ ∨ τ=σ*Equiv.swap i j := …  -- left out, as it's proved elsewhere
def dl (a b : Fin 9) : ℝ := if a=b then 1 else 0
def ON (n) (f : Fin 9 → Space → ℝ) := ∀ a b, smS n a b → HI (fun x => f a x*f b x) (dl a b)
section
variable {n : ℕ} {f : Fin 9 → Space → ℝ}
lemma ON.p (o : ON n f) {σ τ} (s : σ ∈ Gd n) (t : τ ∈ Gd n) (k) : HI (fun x => f (σ k) x*f (τ k) x) (dl (σ k) (τ k)) := o _ _ ((Gd_m.1 s k).trans (Gd_m.1 t k).symm)
lemma sqv {P : Pm → Cf 9 → ℝ} {V : Cf 9 → ℝ} {M : Pm → Pm → ℝ} (h : ∀ σ ∈ Gd n, ∀ τ ∈ Gd n, HI (fun x => P σ x*P τ x*V x) (M σ τ)) {b : Pm → ℝ} (e : ∀ σ ∈ Gd n, ∑ τ ∈ Gd n, sg σ*sg τ*M σ τ=b σ) : HI (fun x => V x*(∑ σ ∈ Gd n, sg σ*P σ x)^2) (∑ σ ∈ Gd n, b σ) :=
  (HM.sum _ fun σ s => HM.sum _ fun τ t => (h σ s τ t).mul (sg σ*sg τ)).c (fun x => by rw [pow_two,sum_mul_sum]; simp only [mul_sum]; sring) (sum_congr rfl e)
lemma sl1 (o : ON n f) (i : Fin 9) (g : Fin 9 → Space → ℝ) (V : Space → ℝ) {b : Fin 9 → Fin 9 → ℝ} (h : ∀ a c, HI (fun x => g a x*g c x*V x) (b a c)) : HI (fun x : Cf 9 => V (x i)*(∑ σ ∈ Gd n, sg σ*(g (σ i) (x i)*∏ k : Fin 8, f (σ (i.succAbove k)) (x (i.succAbove k))))^2) (∑ σ ∈ Gd n, b (σ i) (σ i)) := by
  refine sqv (fun σ s τ t => unsl i (((h (σ i) (τ i)).prod (pr0 fun k => o.p s t (i.succAbove k))).c (fun p => by simp only [ins_s,ins_a,prod_mul_distrib]; ring) rfl)) fun σ s => ?_
  --> σ : Pm;  s : σ ∈ Gd n
  --> ⊢ ∑ τ ∈ Gd n, sg σ * sg τ * (b (σ i) (τ i) * ∏ k, dl (σ (i.succAbove k)) (τ (i.succAbove k))) = b (σ i) (σ i)
  rw [sum_eq_single_of_mem σ s]
  --> ⊢ sg σ * sg σ * (b (σ i) (σ i) * ∏ k, dl (σ (i.succAbove k)) (σ (i.succAbove k))) = b (σ i) (σ i)
  · simp [dl,sg2]
  --> ⊢ ∀ b_1 ∈ Gd n, b_1 ≠ σ → sg σ * sg b_1 * (b (σ i) (b_1 i) * ∏ k, dl (σ (i.succAbove k)) (b_1 (i.succAbove k))) = 0
  intro τ _ e; by_contra z
  --> τ : Pm;  a✝ : τ ∈ Gd n;  e : τ ≠ σ
  --> z : ¬sg σ * sg τ * (b (σ i) (τ i) * ∏ k, dl (σ (i.succAbove k)) (τ (i.succAbove k))) = 0  ⊢ False
  have z := prod_ne_zero_iff.1 (right_ne_zero_of_mul (right_ne_zero_of_mul z))
  --> z : ∀ a ∈ univ, dl (σ (i.succAbove a)) (τ (i.succAbove a)) ≠ 0
  have := two σ τ i i fun k a _ => by
    --> k : Fin 9;  a x✝ : k ≠ i  ⊢ σ k = τ k
    obtain ⟨l,rfl⟩ := Fin.exists_succAbove_eq a; /-> l : Fin 8;  a x✝ : i.succAbove l ≠ i  ⊢ σ (i.succAbove l) = τ (i.succAbove l) -/ simpa [dl] using z l
  --> this : τ = σ ∨ τ = σ * Equiv.swap i i
  rw [Equiv.swap_self] at this; /-> this : τ = σ ∨ τ = σ * Equiv.refl (Fin 9) -/ exact this.elim e e
lemma slV (o : ON n f) (i : Fin 9) (V : Space → ℝ) {b : Fin 9 → Fin 9 → ℝ} (h : ∀ a c, HI (fun x => f a x*f c x*V x) (b a c)) : HI (fun x : Cf 9 => V (x i)*sla n f x^2) (∑ σ ∈ Gd n, b (σ i) (σ i)) := (sl1 o i f V h).c (fun x => by simp only [sla,Fin.prod_univ_succAbove _ i]) rfl
lemma sl2 (o : ON n f) {i j : Fin 9} (e : j≠i) {E : Fin 9 → Fin 9 → Fin 9 → Fin 9 → ℝ} (h : ∀ a b c d, HI (fun p : Space × Space => f a p.1*f b p.1*(f c p.2*f d p.2*(1/‖p.1-p.2‖))) (E a b c d)) : HI (fun x : Cf 9 => 1/‖x i-x j‖*sla n f x^2) (∑ σ ∈ Gd n, (E (σ i) (σ i) (σ j) (σ j)-if smS n (σ i) (σ j) then E (σ i) (σ j) (σ j) (σ i) else 0)) := by
  unfold sla
  --> ⊢ HI (fun x => 1 / ‖x i - x j‖ * (∑ σ ∈ Gd n, sg σ * ∏ i, f (σ i) (x i)) ^ 2) …
  refine sqv (fun σ s τ t => (pr2 (o.p s t) e (h _ _ _ _)).c (fun x => by rw [prod_mul_distrib]) rfl) fun σ s => ?_
  --> σ : Pm;  s : σ ∈ Gd n
  --> ⊢ ∑ τ ∈ Gd n, sg σ * sg τ * (E (σ i) (τ i) (σ j) (τ j) * ∏ k, if k = i then 1 else if k = j then 1 else dl (σ k) (τ k)) = E (σ i) (σ i) (σ j) (σ j) - …
  have m : σ*Equiv.swap i j ∈ Gd n ↔ smS n (σ i) (σ j) := by
    have g := Gd_m.1 s; have a := g i; have b := g j
    --> g : ∀ (i : Fin 9), smS n (σ i) i;  a : smS n (σ i) i;  b : smS n (σ j) j
    rw [Gd_m]; simp only [smS,Equiv.Perm.mul_apply,Equiv.swap_apply_def] at g a b ⊢; clear * - g a b
    --> g : ∀ (i : Fin 9), ↑(σ i) < n ↔ ↑i < n;  a : ↑(σ i) < n ↔ ↑i < n;  b : ↑(σ j) < n ↔ ↑j < n
    --> ⊢ (∀ (i_1 : Fin 9), ↑(σ (if i_1 = i then j else if i_1 = j then i else i_1)) < n ↔ ↑i_1 < n) ↔ (↑(σ i) < n ↔ ↑(σ j) < n)
    exact ⟨fun h => by have := h i; grind,fun h k => by have := g k; /-> h : ↑(σ i) < n ↔ ↑(σ j) < n;  k : Fin 9;  this : ↑(σ k) < n ↔ ↑k < n  ⊢ ↑(σ (if k = i then j else if k = j then i else k)) < n ↔ ↑k < n -/ grind⟩
  have ne : σ*Equiv.swap i j≠σ := by simp [e.symm]
  trans ∑ τ ∈ Gd n, ((if τ=σ then E (σ i) (σ i) (σ j) (σ j) else 0)-if τ=σ*Equiv.swap i j then E (σ i) (σ j) (σ j) (σ i) else 0)
  swap; /-> ⊢ ∑ τ ∈ Gd n, ((if τ = σ then E (σ i) (σ i) (σ j) (σ j) else 0) - if τ = σ * Equiv.swap i j then E (σ i) (σ j) (σ j) (σ i) else 0) = … -/ simp only [sum_sub_distrib,sum_ite_eq',s,m,if_true]
  --> ⊢ … = ∑ τ ∈ Gd n, ((if τ = σ then E (σ i) (σ i) (σ j) (σ j) else 0) - if τ = σ * Equiv.swap i j then E (σ i) (σ j) (σ j) (σ i) else 0)
  refine sum_congr rfl fun τ _ => ?_
  --> τ : Pm;  x✝ : τ ∈ Gd n
  --> ⊢ sg σ * sg τ * (E (σ i) (τ i) (σ j) (τ j) * ∏ k, if k = i then 1 else if k = j then 1 else dl (σ k) (τ k)) = (if τ = σ then E (σ i) (σ i) (σ j) (σ j) else 0) - if τ = σ * Equiv.swap i j then E (σ i) (σ j) (σ j) (σ i) else 0
  by_cases a : τ=σ
  --> a : τ = σ
  · rw [a,if_neg ne.symm]; /-> ⊢ sg σ * sg σ * (E (σ i) (σ i) (σ j) (σ j) * ∏ k, if k = i then 1 else if k = j then 1 else dl (σ k) (σ k)) = (if σ = σ then E (σ i) (σ i) (σ j) (σ j) else 0) - 0 -/ simp [dl,sg2]
  --> a : ¬τ = σ
  by_cases b : τ=σ*Equiv.swap i j
  --> b : τ = σ * Equiv.swap i j
  · rw [if_neg a,if_pos b,prod_eq_one fun k _ => by split_ifs with p q; rfl; rfl; simp [b,dl,Equiv.swap_apply_of_ne_of_ne p q],show sg τ= -sg σ by simp [b,sg,e.symm]]
    --> ⊢ sg σ * -sg σ * (E (σ i) (τ i) (σ j) (τ j) * 1) = 0 - E (σ i) (σ j) (σ j) (σ i)
    simp [b,sg2]
  --> b : ¬τ = σ * Equiv.swap i j
  rw [if_neg a,if_neg b,sub_zero]; by_contra z
  --> z : ¬sg σ * sg τ * (E (σ i) (τ i) (σ j) (τ j) * ∏ k, if k = i then 1 else if k = j then 1 else dl (σ k) (τ k)) = 0
  --> ⊢ False
  have z := prod_ne_zero_iff.1 (right_ne_zero_of_mul (right_ne_zero_of_mul z))
  --> z : ∀ a ∈ univ, (if a = i then 1 else if a = j then 1 else dl (σ a) (τ a)) ≠ 0
  exact (two σ τ i j fun k p q => by simpa [dl,p,q] using z k).elim a b
lemma sla_s (s : ∀ a, ContDiff ℝ (⊤:ℕ∞) (f a)) : ContDiff ℝ (⊤:ℕ∞) (sla n f) := ContDiff.sum fun σ _ => contDiff_const.mul (contDiff_prod fun i _ => (s _).comp (by fun_prop))
lemma slT (o : ON n f) (s : ∀ a, ContDiff ℝ (⊤:ℕ∞) (f a)) (i k) (h : ∀ a b, Integrable fun x => pd (f a) k x*pd (f b) k x) : HI (fun x => PD (sla n f) i k x^2) (∑ σ ∈ Gd n, ∫ x, pd (f (σ i)) k x*pd (f (σ i)) k x) := by
  refine (sl1 o i (fun a => pd (f a) k) (fun _ => 1) fun a b => (hm (h a b)).c (fun _ => (mul_one _).symm) rfl).c (fun x => ?_) rfl
  --> x : Cf 9
  --> ⊢ 1 * (∑ σ ∈ Gd n, sg σ * (pd (f (σ i)) k (x i) * ∏ k, f (σ (i.succAbove k)) (x (i.succAbove k)))) ^ 2 = PD (sla n f) i k x ^ 2
  obtain ⟨z,y,rfl⟩ : ∃ z y, ins i z y=x := ⟨_,_,Fin.insertNth_self_removeNth i x⟩
  --> ⊢ 1 * (∑ σ ∈ Gd n, sg σ * (pd (f (σ i)) k (ins i z y i) * ∏ k, f (σ (i.succAbove k)) (ins i z y (i.succAbove k)))) ^ 2 = PD (sla n f) i k (ins i z y) ^ 2
  rw [one_mul,← pd_sl (sla_s s)]; simp only [sla,Fin.prod_univ_succAbove _ i,ins_s,ins_a,pd]
  --> ⊢ (∑ x ∈ Gd n, sg x * ((fderiv ℝ (f (x i)) y) (EuclideanSpace.single k 1) * ∏ x_1, f (x (i.succAbove x_1)) (z x_1))) ^ 2 = (fderiv ℝ (fun y => ∑ x ∈ Gd n, sg x * (f (x i) y * ∏ x_1, f (x (i.succAbove x_1)) (z x_1))) y) (EuclideanSpace.single k 1) ^ 2
  rw [(HasFDerivAt.fun_sum (u:=Gd n) fun σ _ => (((s (σ i)).differentiable (by simp) y).hasFDerivAt.mul_const (∏ k, f (σ (i.succAbove k)) (z k))).const_mul (sg σ)).fderiv]
  --> ⊢ … = (∑ i_1 ∈ Gd n, sg i_1 • (∏ k, f (i_1 (i.succAbove k)) (z k)) • fderiv ℝ (f (i_1 i)) y) (EuclideanSpace.single k 1) ^ 2
  simp [mul_comm]
lemma sper (b : Fin 9 → ℝ) : ∑ i, ∑ σ ∈ Gd n, b (σ i)=(Gd n).card*∑ i, b i := by rw [sum_comm]; /-> ⊢ ∑ y ∈ Gd n, ∑ x, b (y x) = ↑(#(Gd n)) * ∑ i, b i -/ simp only [Equiv.sum_comp,sum_const,nsmul_eq_mul]
end
section
open Numerics
def ip (u) (c d : ℕ → ℝ) := ∑ r ∈ range NO, ∑ s ∈ range NO, c r*d s*OS u r s
lemma ip_c (u c d) : ip u c d=ip u d c := by
  rw [ip,sum_comm]; refine sum_congr rfl fun _ _ => sum_congr rfl fun _ _ => ?_
  --> x✝² : x✝³ ∈ range NO;  x✝ : x✝¹ ∈ range NO
  --> ⊢ c x✝¹ * d x✝³ * OS u x✝¹ x✝³ = d x✝³ * c x✝¹ * OS u x✝³ x✝¹
  simp only [OS,ot,← ds_sp]; rw [ds_c,add_comm]; /-> ⊢ c x✝¹ * d x✝³ * G (ov u x✝³ + ov u x✝¹) (ds (sp (oR u x✝³)) (sp (oR u x✝¹))) = d x✝³ * c x✝¹ * G (ov u x✝³ + ov u x✝¹) (ds (sp (oR u x✝³)) (sp (oR u x✝¹))) -/ ring
lemma gram (u) (h : ∀ a<6, 0<WN u a) (a) : a<6 → ∀ b< a, ip u (W u a) (W u b)=0 := by
  induction a using Nat.strong_induction_on with | _ a ih => ?_
  --> ih : ∀ m < a, m < 6 → ∀ b < m, ip u (W u m) (W u b) = 0
  intro l b hb
  --> l : a < 6;  b : ℕ;  hb : b < a
  have e (p) : W u a p=oc u a p-∑ c ∈ range a, ip u (oc u a) (W u c)/WN u c*W u c p := by
    rw [W]; /-> ⊢ oc u a p - ∑ b ∈ range a, ((∑ r ∈ range NO, ∑ s ∈ range NO, oc u a r * W u b s * OS u r s) / ∑ r ∈ range NO, ∑ s ∈ range NO, W u b r * W u b s * OS u r s) * W u b p = … -/ first | rfl | (rw [sum_range (n:=a)]; rfl) | (rw [← sum_attach (range a)]; rfl)
  have k (t : ℕ → ℝ) : ip u (fun p => oc u a p-∑ c ∈ range a, t c*W u c p) (W u b)=ip u (oc u a) (W u b)-∑ c ∈ range a, t c*ip u (W u c) (W u b) := by
    simp only [ip,sub_mul,sum_sub_distrib,sum_mul,mul_sum]; rw [sc3]; /-> ⊢ ∑ x ∈ range NO, ∑ x_1 ∈ range NO, oc u a x * W u b x_1 * OS u x x_1 - ∑ k ∈ range a, ∑ i ∈ range NO, ∑ j ∈ range NO, t k * W u k i * W u b j * OS u i j = ∑ r ∈ range NO, ∑ s ∈ range NO, oc u a r * W u b s * OS u r s - ∑ c ∈ range a, ∑ x ∈ range NO, ∑ i ∈ range NO, t c * (W u c x * W u b i * OS u x i) -/ simp only [mul_assoc]
  rw [show W u a=_ from funext e,k,sum_eq_single_of_mem b (mem_range.2 hb)]
  --> ⊢ ip u (oc u a) (W u b) - ip u (oc u a) (W u b) / WN u b * ip u (W u b) (W u b) = 0
  · exact sub_eq_zero.2 (div_mul_cancel₀ _ (h b (by omega)).ne').symm
  --> ⊢ ∀ b_1 ∈ range a, b_1 ≠ b → ip u (oc u a) (W u b_1) / WN u b_1 * ip u (W u b_1) (W u b) = 0
  intro c hc n; rw [mem_range] at hc
  --> c : ℕ;  hc : c < a;  n : c ≠ b  ⊢ ip u (oc u a) (W u c) / WN u c * ip u (W u c) (W u b) = 0
  apply mul_eq_zero_of_right
  --> ⊢ ip u (W u c) (W u b) = 0
  rcases n.lt_or_gt with n|n
  --> n : c < b
  · rw [ip_c]; /-> ⊢ ip u (W u b) (W u c) = 0 -/ exact ih b hb (by omega) c n
  --> n : b < c
  · exact ih c hc (by omega) b n
def ob (u a) := gs (range NO) (ov u) (fun p => sp (oR u p)) (OC u a)
variable {u : ℕ} (h : ∀ p ∈ range NO, 0< ov u p)
include h
lemma ob_S (w : ∀ a<6, 0<WN u a) {a b} (ha : a<6) (hb : b<6) : HI (fun x => ob u a x*ob u b x) (if a=b then 1 else 0) := (gs_S h _ _ _).c (fun _ => rfl) (by
  --> ⊢ ∑ i ∈ range NO, ∑ j ∈ range NO, OC u a i * OC u b j * G (ov u i + ov u j) (ds (sp (oR u i)) (sp (oR u j))) = if a = b then 1 else 0
  trans ip u (W u a) (W u b)/(√(WN u a)*√(WN u b))
  --> ⊢ … = ip u (W u a) (W u b) / (√(WN u a) * √(WN u b))
  · simp only [ip,sum_div,OC,OS,ot,ds_sp]; /-> ⊢ ∑ x ∈ range NO, ∑ j ∈ range NO, W u a x / √(WN u a) * (W u b j / √(WN u b)) * G (ov u x + ov u j) (∑ k ∈ range 3, (oR u x k - oR u j k) ^ 2) = ∑ x ∈ range NO, ∑ i ∈ range NO, W u a x * W u b i * G (ov u x + ov u i) (∑ k ∈ range 3, (oR u x k - oR u i k) ^ 2) / (√(WN u a) * √(WN u b)) -/ sring
  --> ⊢ ip u (W u a) (W u b) / (√(WN u a) * √(WN u b)) = if a = b then 1 else 0
  rcases lt_trichotomy a b with l|l|l
  --> l : a < b
  · rw [ip_c,gram u w b hb a l]; /-> ⊢ 0 / (√(WN u a) * √(WN u b)) = if a = b then 1 else 0 -/ simp [l.ne]
  --> l : a = b
  · rw [if_pos l,l,mul_self_sqrt (w b hb).le]; /-> ⊢ ip u (W u b) (W u b) / WN u b = 1 -/ exact div_self (w b hb).ne'
  --> l : b < a
  · rw [gram u w a ha b l]; simp [l.ne'])
lemma ob_m (a b x) : ob u a x*ob u b x=∑ p ∈ range NO, ∑ r ∈ range NO, PP u a b p r*ga (pv u p r) (sp (pR u p r)) x := by
  simp only [ob,gs,sum_mul_sum]; refine sum_congr rfl fun p hp => sum_congr rfl fun r hr => ?_
  --> p : ℕ;  hp : p ∈ range NO;  r : ℕ;  hr : r ∈ range NO
  --> ⊢ OC u a p * ga (ov u p) (sp (oR u p)) x * (OC u b r * ga (ov u r) (sp (oR u r)) x) = …
  rw [mul_mul_mul_comm,ga_mul (h p hp) (h r hr),ds_sp,← mul_assoc]; /-> ⊢ OC u a p * OC u b r * G (ov u p + ov u r) (∑ k ∈ range 3, (oR u p k - oR u r k) ^ 2) * ga (ov u p * ov u r / (ov u p + ov u r)) (mid (ov u p) (ov u r) (sp (oR u p)) (sp (oR u r))) x = … -/ rfl
lemma pvp {p r} (a : p ∈ range NO) (b : r ∈ range NO) : 0< pv u p r := by have := h p a; have := h r b; unfold pv; /-> this✝ : 0 < ov u p;  this : 0 < ov u r  ⊢ 0 < ov u p * ov u r / (ov u p + ov u r) -/ positivity
lemma ob_V (a b) : HI (fun x => ob u a x*ob u b x*VN x) (OV u a b) := (HM.sum (range 5) fun j _ => (HM.sum _ fun p hp => HM.sum _ fun r hr => (ga_V (pvp h hp hr) (sp (pR u p r)) (sp (RN j))).mul (PP u a b p r)).mul (Z j)).c (fun x => by rw [VN,mul_sum,ob_m h]; simp only [mul_sum,sum_mul]; sring) (by simp only [OV,ds_sp])
lemma ob_E (l : u<2) (a b c d) : HI (fun p : Space × Space => ob u a p.1*ob u b p.1*(ob u c p.2*ob u d p.2*(1/‖p.1-p.2‖))) (ER u a b c d) := (HM.sum _ fun p hp => HM.sum _ fun r hr => (HM.sum _ fun s hs => HM.sum _ fun t ht => (ga_E (pvp h hp hr) (pvp h hs ht) (sp (pR u p r)) (sp (pR u s t))).mul (PP u c d s t)).mul (PP u a b p r)).c (fun x => by simp only [ob_m h,sum_mul]; simp only [mul_sum]; sring) (by
  --> ⊢ ∑ i ∈ range NO, ∑ i_1 ∈ range NO, PP u a b i i_1 * ∑ i_2 ∈ range NO, ∑ i_3 ∈ range NO, PP u c d i_2 i_3 * K (pv u i i_1 + pv u i_2 i_3) (ds (sp (pR u i i_1)) (sp (pR u i_2 i_3))) = ER u a b c d
  have e (p) : (2*p+u)%2=u ∧ (2*p+u)/2=p := by omega
  simp only [ER,KK,ds_sp,e])
end
open Numerics
lemma both (H : Facts) {n u} (hn : n=5 ∨ n=6) (l : u<2) : LS n+LS (9-n)-EB+nuclearRepulsion nuclei ≤ (sy n).groundEnergy ∧ (sy n).groundEnergy ≤ UP u n+nuclearRepulsion nuclei := by
  obtain ⟨h0,w⟩ := H.2.2.2.2.1 u l
  --> h0 : ∀ p < NO, 0 < ov u p;  w : ∀ a < 6, 0 < WN u a
  have h (p) (m : p ∈ range NO) := h0 p (mem_range.1 m)
  --> h : ∀ p ∈ range NO, 0 < ov u p
  let f (a : Fin 9) := ob u (oi n a)
  have L (a : Fin 9) : oi n a< n := by unfold oi; /-> ⊢ (if ↑a < n then ↑a else ↑a - n) < n -/ split_ifs <;> omega
  have s (a) : ContDiff ℝ (⊤:ℕ∞) (f a) := gs_s _ _
  have o : ON n f := fun a b e => (ob_S h w ((L a).trans_le (by omega)) ((L b).trans_le (by omega))).c (fun _ => rfl) (if_congr (by unfold smS at e; unfold oi; split_ifs <;> omega) rfl rfl)
  have p : (0:ℝ)<(Gd n).card := Nat.cast_pos.2 (card_pos.2 ⟨1,Gd_m.2 fun _ => Iff.rfl⟩)
  have n1 : HI (fun x => sla n f x^2) (Gd n).card := (slV o 0 (fun _ => 1) (b:=fun a b => ∫ x, f a x*f b x) fun a b => by simp only [mul_one]; exact hm (gs_S h _ _ _).i).c (fun _ => one_mul _) (by simp [fun a => (o a a Iff.rfl).e,dl])
  have T (i k) := slT o s i k fun a b => (gs_T h h _ _ _).1 k
  --> T : ∀ (i : Fin 9) (k : Fin 3), HI (fun x => PD (sla n f) i k x ^ 2) (∑ σ ∈ Gd n, ∫ (x : Space), pd (f (σ i)) k x * pd (f (σ i)) k x)
  have T2 (i) : ∑ k, ∫ x, PD (sla n f) i k x^2=∑ σ ∈ Gd n, OT u (oi n (σ i)) (oi n (σ i)) := by
    simp only [(T _ _).e]; rw [sum_comm]; /-> ⊢ ∑ y ∈ Gd n, ∑ x, ∫ (x_1 : Space), pd (f (y i)) x x_1 * pd (f (y i)) x x_1 = … -/ exact sum_congr rfl fun σ _ => (gs_T h h _ _ _).2.trans (by simp only [OT,ot,ds_sp])
  let g (a b : Fin 9) := if a.val=b.val then 0 else E2 u n a b
  have e (i j) : HI (fun x : Cf 9 => 1/‖x i-x j‖*sla n f x^2) (∑ σ ∈ Gd n, g (σ i) (σ j)) := by
    by_cases z : j=i
    --> z : j = i
    · constructor <;> simp [z,g]
    --> z : ¬j = i
    refine (sl2 o z fun a b c d => ob_E h l _ _ _ _).c (fun _ => rfl) (sum_congr rfl fun σ _ => ?_)
    --> σ : Pm;  x✝ : σ ∈ Gd n
    --> ⊢ (ER u (oi n ↑(σ i)) (oi n ↑(σ i)) (oi n ↑(σ j)) (oi n ↑(σ j)) - if smS n (σ i) (σ j) then ER u (oi n ↑(σ i)) (oi n ↑(σ j)) (oi n ↑(σ j)) (oi n ↑(σ i)) else 0) = g (σ i) (σ j)
    simp only [g,Fin.val_inj,σ.injective.eq_iff,Ne.symm z,if_false,E2]
    --> ⊢ … = ER u (oi n ↑(σ i)) (oi n ↑(σ i)) (oi n ↑(σ j)) (oi n ↑(σ j)) - if ↑(σ i) < n ∧ ↑(σ j) < n ∨ n ≤ ↑(σ i) ∧ n ≤ ↑(σ j) then ER u (oi n ↑(σ i)) (oi n ↑(σ j)) (oi n ↑(σ j)) (oi n ↑(σ i)) else 0
    exact congrArg _ (if_congr (by unfold smS; omega) rfl rfl)
  have e2 (i) : ∑ j, ∑ σ ∈ Gd n, g (σ i) (σ j)=∑ σ ∈ Gd n, ∑ j, g (σ i) j := by rw [sum_comm]; /-> ⊢ ∑ y ∈ Gd n, ∑ x, g (y i) (y x) = ∑ σ ∈ Gd n, ∑ j, g (σ i) j -/ simp only [Equiv.sum_comp]
  have V := (((HM.all fun i => HM.all (e i)).div 2).sub (HM.all fun i => slV o i VN fun a b => ob_V h _ _)).c (g:=fun x => coulomb nuclei x*sla n f x^2) (fun x => by
    --> x : Fin 9 → Space
    --> ⊢ (∑ i, ∑ i_1, 1 / ‖x i - x i_1‖ * sla n f x ^ 2) / 2 - ∑ i, VN (x i) * sla n f x ^ 2 = coulomb nuclei x * sla n f x ^ 2
    simp only [← sum_mul]; rw [half _ fun i j => by rw [norm_sub_rev],coul]; simp only [sub_self,norm_zero,div_zero,sum_const_zero]; ring) rfl
  --> V : HI (fun x => coulomb nuclei x * sla n f x ^ 2) ((∑ i, ∑ i_1, ∑ σ ∈ Gd n, g (σ i) (σ i_1)) / 2 - ∑ i, ∑ σ ∈ Gd n, OV u (oi n ↑(σ i)) (oi n ↑(σ i)))
  have U := up1 H hn ⟨sla_p n f,sla_f n f (fun a => ⟨oi n a,by have := L a; omega⟩) L fun a => congrArg (ob u) (if_pos (L a))⟩ (sla_s s) p n1 V fun i k => (T i k).i
  --> U : LS n + LS (9 - n) - EB + nuclearRepulsion nuclei ≤ (sy n).groundEnergy ∧ (sy n).groundEnergy ≤ ((∑ i, ∑ k, ∫ (x : Cf 9), PD (sla n f) i k x ^ 2) / 2 + ((∑ i, ∑ i_1, ∑ σ ∈ Gd n, g (σ i) (σ i_1)) / 2 - ∑ i, ∑ σ ∈ Gd n, OV u (oi n ↑(σ i)) (oi n ↑(σ i)))) / ↑(#(Gd n)) + nuclearRepulsion nuclei
  refine ⟨U.1,U.2.trans_eq ?_⟩
  --> ⊢ ((∑ i, ∑ k, ∫ (x : Cf 9), PD (sla n f) i k x ^ 2) / 2 + ((∑ i, ∑ i_1, ∑ σ ∈ Gd n, g (σ i) (σ i_1)) / 2 - ∑ i, ∑ σ ∈ Gd n, OV u (oi n ↑(σ i)) (oi n ↑(σ i)))) / ↑(#(Gd n)) + nuclearRepulsion nuclei = UP u n + nuclearRepulsion nuclei
  simp only [T2,e2]
  --> ⊢ ((∑ x, ∑ σ ∈ Gd n, OT u (oi n ↑(σ x)) (oi n ↑(σ x))) / 2 + ((∑ x, ∑ σ ∈ Gd n, ∑ j, g (σ x) j) / 2 - …)) / ↑(#(Gd n)) + nuclearRepulsion nuclei = UP u n + nuclearRepulsion nuclei
  rw [sper fun a => OT u (oi n a) (oi n a),sper fun a => OV u (oi n a) (oi n a),sper fun a => ∑ j, g a j,add_left_inj,div_eq_iff p.ne']
  --> ⊢ (↑(#(Gd n)) * ∑ i, OT u (oi n ↑i) (oi n ↑i)) / 2 + ((↑(#(Gd n)) * ∑ i, ∑ j, g i j) / 2 - ↑(#(Gd n)) * ∑ i, OV u (oi n ↑i) (oi n ↑i)) = UP u n * ↑(#(Gd n))
  simp only [UP,sum_range,sum_add_distrib,sum_sub_distrib,← sum_div,g]; /-> ⊢ … + ((↑(#(Gd n)) * ∑ x, ∑ x_1, if ↑x = ↑x_1 then 0 else E2 u n ↑x ↑x_1) / 2 - …) = ((∑ i, OT u (oi n ↑i) (oi n ↑i)) / 2 - ∑ i, OV u (oi n ↑i) (oi n ↑i) + (∑ x, ∑ x_1, if ↑x = ↑x_1 then 0 else E2 u n ↑x ↑x_1) / 2) * ↑(#(Gd n)) -/ ring
theorem main : Facts → Claim (-4.1720) ∧ ¬Claim (4.7240) := by
  intro H
  --> H : Facts
  have a := both H (n:=5) (u:=0) (by simp) (by simp)
  --> a : LS 5 + LS (9 - 5) - EB + nuclearRepulsion nuclei ≤ (sy 5).groundEnergy ∧ (sy 5).groundEnergy ≤ UP 0 5 + nuclearRepulsion nuclei
  have b := both H (n:=6) (u:=1) (by simp) (by simp)
  --> b : LS 6 + LS (9 - 6) - EB + nuclearRepulsion nuclei ≤ (sy 6).groundEnergy ∧ (sy 6).groundEnergy ≤ UP 1 6 + nuclearRepulsion nuclei
  have c := H.2.2.2.2.2.2.1
  --> c : -4.1720 ≤ LS 6 + LS 3 - EB - UP 0 5 ∧ UP 1 6 - (LS 5 + LS 4 - EB) < 4.7240
  have e : quantity=(sy 6).groundEnergy-(sy 5).groundEnergy := rfl
  simp only [Claim,e,not_le,Nat.reduceSub] at a b ⊢
  --> a : LS 5 + LS 4 - EB + nuclearRepulsion nuclei ≤ (sy 5).groundEnergy ∧ …
  --> b : LS 6 + LS 3 - EB + nuclearRepulsion nuclei ≤ (sy 6).groundEnergy ∧ …
  --> ⊢ -4.1720 ≤ (sy 6).groundEnergy - (sy 5).groundEnergy ∧ (sy 6).groundEnergy - (sy 5).groundEnergy < 4.7240
  constructor <;> linarith [a.1,a.2,b.1,b.2,c.1,c.2]
```
